# Energy of the complex BH₃·BeH₂: bounds proved in Lean

## Problem

I want rigorous lower and upper bounds on the ground-state energy of the complex BH₃·BeH₂, in hartree. It has 14 electrons, whose total spin is free. The Hamiltonian is the nonrelativistic Coulomb one, with fixed point nuclei, and the energy includes their repulsion. The Lean file below gives their positions in bohr.

## Result

The exact value is between -85.36222 and -42.14427. The bounds differ by 51% of the size of the lower one.

## The claim in Lean 4

```lean
import Mathlib

open MeasureTheory

abbrev Space := EuclideanSpace ℝ (Fin 3)

/-- `N` quantum particles: their masses, their potential energy, and a condition on their wave function. -/
structure Particles (N : ℕ) where
  mass : Fin N → ℝ
  potential : (Fin N → Space) → ℝ
  Allowed : ((Fin N → Space) → ℝ) → Prop

def Particles.IsState {N : ℕ} (S : Particles N) (ψ : (Fin N → Space) → ℝ) : Prop :=
  ContDiff ℝ (⊤ : ℕ∞) ψ ∧ HasCompactSupport ψ ∧ S.Allowed ψ ∧ ∫ x, ψ x ^ 2 = 1

noncomputable def kinetic {N : ℕ} (mass : Fin N → ℝ) (ψ : (Fin N → Space) → ℝ)
    (x : Fin N → Space) : ℝ :=
  ∑ i, ∑ k, fderiv ℝ ψ x (Pi.single i (EuclideanSpace.single k 1)) ^ 2 / (2 * mass i)

noncomputable def Particles.energy {N : ℕ} (S : Particles N) (ψ : (Fin N → Space) → ℝ) : ℝ :=
  ∫ x, (kinetic S.mass ψ x + S.potential x * ψ x ^ 2)

noncomputable def Particles.groundEnergy {N : ℕ} (S : Particles N) : ℝ :=
  sInf (S.energy '' {ψ | S.IsState ψ})

/-- The Pauli principle for electrons, of which the first `up` have spin up and the rest spin down. -/
def Pauli {N : ℕ} (up : ℕ) (ψ : (Fin N → Space) → ℝ) : Prop :=
  ∀ i j : Fin N, i ≠ j → (i.val < up ↔ j.val < up) → ∀ x, ψ (x ∘ Equiv.swap i j) = -ψ x

/-- The Coulomb energy of electrons at `x`, among nuclei given as (charge, position). -/
noncomputable def coulomb {N : ℕ} (nuclei : List (ℝ × Space)) (x : Fin N → Space) : ℝ :=
  ∑ i, ((∑ j ∈ Finset.Iio i, 1 / ‖x i - x j‖) - (nuclei.map fun n => n.1 / ‖x i - n.2‖).sum)

/-- The Coulomb repulsion of the nuclei, with each pair counted once. -/
noncomputable def nuclearRepulsion : List (ℝ × Space) → ℝ
  | [] => 0
  | n :: rest => (rest.map fun m => n.1 * m.1 / ‖n.2 - m.2‖).sum + nuclearRepulsion rest

/-- `N` electrons, `up` of them with spin up, among fixed nuclei. -/
noncomputable def molecule (N up : ℕ) (nuclei : List (ℝ × Space)) : Particles N where
  mass _ := 1
  potential x := coulomb nuclei x + nuclearRepulsion nuclei
  Allowed := Pauli up

/-- The same particles, with a further condition on their wave function. -/
def Particles.restrict {N : ℕ} (S : Particles N) (P : ((Fin N → Space) → ℝ) → Prop) : Particles N :=
  { S with Allowed := fun ψ => S.Allowed ψ ∧ P ψ }

/-- The same particles, with `V` added to their potential energy. -/
def Particles.perturb {N : ℕ} (S : Particles N) (V : (Fin N → Space) → ℝ) : Particles N :=
  { S with potential := fun x => S.potential x + V x }

/-- The energy levels, by the min-max principle. They are counted from 0, with multiplicity. -/
noncomputable def Particles.level {N : ℕ} (S : Particles N) (k : ℕ) : ℝ :=
  sInf {E | ∃ ψ : Fin (k + 1) → (Fin N → Space) → ℝ, ∀ c : Fin (k + 1) → ℝ, ∑ a, c a ^ 2 = 1 →
    S.IsState (∑ a, c a • ψ a) ∧ S.energy (∑ a, c a • ψ a) ≤ E}

noncomputable def mean {N : ℕ} (f ψ : (Fin N → Space) → ℝ) : ℝ :=
  ∫ x, f x * ψ x ^ 2

/-- The value of `A` in the ground state, or its least value if there are several: the lower limit of
`A ψ` as the energy of `ψ` tends to the lowest. -/
noncomputable def Particles.groundValue {N : ℕ} (S : Particles N) (A : ((Fin N → Space) → ℝ) → ℝ) : ℝ :=
  sSup {a | ∃ ε > 0, ∀ ψ, S.IsState ψ → S.energy ψ ≤ S.groundEnergy + ε → a ≤ A ψ}

noncomputable def nuclei : List (ℝ × Space) :=
  [(5, !₂[0, 0, 1.522]), (1, !₂[1.88, 0, -0.104]), (1, !₂[0, 1.883, 2.697]),
   (1, !₂[0, -1.883, 2.697]), (4, !₂[0, 0, -2.073]), (1, !₂[0, 0, -4.506]),
   (1, !₂[-1.88, 0, -0.104])]

noncomputable def quantity : ℝ :=
  (molecule 14 7 nuclei).groundEnergy

def Claim (bound : ℝ) : Prop :=
  bound ≤ quantity
```

## Numerical facts

These assertions were checked in ball arithmetic. The proof assumes them, as the proposition `Facts` about exact real numbers, with their definitions in the namespace `Numerics`. A body of `...` stands for an array in the certificate.

```python
bits = 128
def bw(i: Nat) -> Real: ...
def bc(i: Nat, k: Nat) -> Real: ...
def C0(i: Nat, k: Nat) -> Real: ...
def R(i: Nat) -> Real: ...
def cc(i: Nat, k: Nat) -> Real: ...
def qq(i: Nat) -> Real: ...
def qw(i: Nat) -> Real: ...
def par(i: Nat) -> Real: ...
@table(7)
def Z(a: Nat) -> Real:
    return 5.0 if a==0 else 4.0 if a==4 else 1.0
@table(7,3)
def X(a: Nat, k: Nat) -> Real:
    return (1.88 if a==1 else -1.88 if a==6 else 0) if k==0 else (1.883 if a==2 else -1.883 if a==3 else 0) if k==1 else (1.522 if a==0 else 2.697 if a==2 or a==3 else -2.073 if a==4 else -4.506 if a==5 else -0.104)
def KK(s: Real, d: Real) -> Real:
    return 2/sqrt(pi)/sqrt(s)*boys(0,d/s)
def dd(a: Nat, b: Nat) -> Real:
    return sum((bc(a,k)-bc(b,k))**2 for k in range(3))
@table(54,54)
def S(a: Nat, b: Nat) -> Real:
    return exp(-dd(a,b)/(bw(a)+bw(b)))/sqrt(pi*(bw(a)+bw(b)))**3
@table(8,7,54)
def GS(k: Nat, i: Nat, a: Nat) -> Real:
    return C0(i,a) if k==0 else GS(k-1,i,a) if i<k else GS(k-1,i,a)-sum(sum(GS(k-1,i,b)*GS(k-1,k-1,c)*S(b,c) for c in range(54)) for b in range(54))/sum(sum(GS(k-1,k-1,b)*GS(k-1,k-1,c)*S(b,c) for c in range(54)) for b in range(54))*GS(k-1,k-1,a)
@table(8,7)
def NN(k: Nat, i: Nat) -> Real:
    return sum(sum(GS(k,i,b)*GS(k,i,c)*S(b,c) for c in range(54)) for b in range(54))
@table(7,54)
def C(i: Nat, a: Nat) -> Real:
    return GS(7,i,a)/sqrt(NN(7,i))
@table(2916)
def pw(p: Nat) -> Real:
    return bw(p//54)*bw(p%54)/(bw(p//54)+bw(p%54))
@table(2916,3)
def pc(p: Nat, k: Nat) -> Real:
    return (bw(p%54)*bc(p//54,k)+bw(p//54)*bc(p%54,k))/(bw(p//54)+bw(p%54))
@table(7,7,2916)
def co(i: Nat, j: Nat, p: Nat) -> Real:
    return C(i,p//54)*C(j,p%54)*S(p//54,p%54)
@table(2916,2916)
def KT(p: Nat, q: Nat) -> Real:
    return KK(pw(p)+pw(q),sum((pc(p,k)-pc(q,k))**2 for k in range(3)))
def ER(i: Nat, j: Nat, k: Nat, l: Nat) -> Real:
    return sum(co(i,j,p)*sum(co(k,l,q)*KT(p,q) for q in range(2916)) for p in range(2916))
def TT(i: Nat, k: Nat) -> Real:
    return sum(co(i,i,p)*(4/bw(p//54)/bw(p%54))*(pw(p)/2+(pc(p,k)-bc(p//54,k))*(pc(p,k)-bc(p%54,k))) for p in range(2916))
def VV(i: Nat, a: Nat) -> Real:
    return sum(co(i,i,p)*KK(pw(p),sum((pc(p,k)-X(a,k))**2 for k in range(3))) for p in range(2916))
NR = sum(sum(Z(b)*Z(a)/sqrt(sum((X(b,k)-X(a,k))**2 for k in range(3))) for b in range(a)) for a in range(7))
def E1(i: Nat) -> Real:
    return sum(TT(i,k) for k in range(3))/2-sum(Z(a)*VV(i,a) for a in range(7))
def E2(i: Nat, j: Nat) -> Real:
    return 2*ER(i,i,j,j)-ER(i,j,j,i)
def sp(a: Nat, n: Nat, r: Real) -> Real:
    return sum(cc(a,k)*max(R(k)-r,0)**n for k in range(10))
def se(a: Nat, n: Nat, u: Real, v: Real) -> Real:
    return sum(abs(cc(a,k))*(max(R(k)-u,0)**n-max(R(k)-v,0)**n) for k in range(10))
def scr(a: Nat, r: Real) -> Real:
    return sum(qq(8*a+k)*KK(par(0)+qw(8*a+k),r**2) for k in range(8))
def nm(a: Nat, u: Real, v: Real) -> Real:
    return sp(a,2,u)-se(a,2,u,v)-Z(a)
def gl(a: Nat, u: Real, v: Real) -> Real:
    return (nm(a,u,v)/v if u<=0 else min(nm(a,u,v)/u,nm(a,u,v)/v))-sp(a,1,u)-se(a,1,u,v)-(abs(sp(a,2,u))+se(a,2,u,v))**2/2+(scr(a,v) if u<30 else 0)
def nv(a: Nat, t: Nat, u: Real, v: Real) -> Real:
    return gl(a,u,v) if t==0 else sp(a,2,u)-se(a,2,u,v) if t==1 else -sp(a,2,u)-se(a,2,u,v)
@table(14)
def hh(l: Nat) -> Real:
    return real(2)**l/16384
@table(14)
def ww(l: Nat) -> Real:
    return 0.87*hh(l)
@table(14,7,3,32768)
def Lo(l: Nat, a: Nat, t: Nat, i: Nat) -> Real:
    return nv(a,t,i*ww(l),(real(i)+5)*ww(l)) if l==0 else nv(a,t,i*ww(l),(real(i)+5)*ww(l)) if 16380<i else min(Lo(l-1,a,t,2*i),Lo(l-1,a,t,2*i+5))
def fl(n: Nat, i: Nat, b: Nat, r: Real) -> Nat:
    return i if n==0 else fl(n-1,i+b if real(i+b)<r else i,b//2,r)
def df(a: Nat, k: Nat, x: Real, y: Real, z: Real) -> Real:
    return (x if k==0 else y if k==1 else z)-X(a,k)
def rad(a: Nat, x: Real, y: Real, z: Real) -> Real:
    return sqrt(sum(df(a,k,x,y,z)**2 for k in range(3)))
def cell(l: Nat, x: Real, y: Real, z: Real) -> Nat:
    @table(7)
    def r(a: Nat) -> Real:
        return rad(a,x,y,z)
    @table(7)
    def i(a: Nat) -> Nat:
        return fl(15,0,16384,r(a)/ww(l)-2)
    @table(7)
    def m(a: Nat) -> Real:
        return (Lo(l,a,1,i(a))-Lo(l,a,2,i(a)))/2
    @table(7)
    def e(a: Nat) -> Real:
        return (-Lo(l,a,1,i(a))-Lo(l,a,2,i(a)))/2+abs(m(a))*min(2,2*(2*ww(l))/r(a))
    return 0 if all(0<r(a) and (i(a)==0 or i(a)*ww(l)<=r(a)-2*ww(l)) and r(a)<=(real(i(a))+3)*ww(l) for a in range(7)) and par(1)<=sum(Lo(l,a,0,i(a))-sum(m(a)/r(a)*(m(b)/r(b))*sum(df(a,k,x,y,z)*df(b,k,x,y,z) for k in range(3))+abs(m(a))*e(b)+e(a)*(abs(m(b))+e(b)) for b in range(a)) for a in range(7)) else 1
@table(2)
def sg(i: Nat) -> Real:
    return -1.0 if i==0 else 1.0
def tree(l: Nat, x: Real, y: Real, z: Real) -> Nat:
    return 1 if l==0 else 0 if cell(l,x,y,z)==0 else sum(sum(sum(tree(l-1,x+sg(i)*hh(l-1),y+sg(j)*hh(l-1),z+sg(k)*hh(l-1)) for k in range(2)) for j in range(2)) for i in range(2))
QQ = sum(sum(qq(a)*qq(b)*KK(qw(a)+qw(b),sum((X(a//8,k)-X(b//8,k))**2 for k in range(3))) for b in range(56)) for a in range(56))
LB = 14*par(1)-QQ/2-7*KK(par(0)+par(0),0)+NR
UB = 2*sum(E1(i) for i in range(7))+sum(E2(i,j) for i in range(7) for j in range(7))+NR
assert all(0<bw(i) for i in range(54))
assert all(0<NN(k,i) for k in range(8) for i in range(7))
assert all(0<qq(i) and 0<qw(i) for i in range(56))
assert all(R(i)<27 for i in range(10))
assert 0<par(0)
assert par(1)<-0.52
assert all(0<nm(a,0,5*ww(0)) for a in range(7))
assert -85.36222<=show(LB)
assert show(UB)<-42.14427
assert all(tree(13,real(i)-31.5,real(j)-31.5,real(k)-31.5)==0 for i in range(64) for j in range(64) for k in range(64))
```

## Proof

Comments that start with `-->` or `/->` are Lean's own output: what is new in the first goal and its hypotheses before the next tactic, apart from very long entries. In them, … is a subterm that hasn't changed since that goal or hypothesis was last shown.

```lean
noncomputable section
open Finset Real Numerics Filter Topology
section
variable {α : Type*} [MeasurableSpace α] {μ : Measure α} {f g : α → ℝ} {a b : ℝ}
def HI (μ : Measure α) (f : α → ℝ) (a : ℝ) := Integrable f μ ∧ ∫ x, f x ∂μ = a
lemma HI.of (h : ∫ x, f x ∂μ = a) (p : 0<a) : HI μ f a := ⟨.of_integral_ne_zero (by linarith),h⟩
lemma HI.cg (h : HI μ f a) (e : ∀ x, f x=g x) (d : a=b) : HI μ g b := by rwa [←funext e,←d]
lemma HI.add (h : HI μ f a) (k : HI μ g b) : HI μ (fun x=>f x+g x) (a+b) := ⟨h.1.add k.1,by rw [integral_add h.1 k.1,h.2,k.2]⟩
lemma HI.sub (h : HI μ f a) (k : HI μ g b) : HI μ (fun x=>f x-g x) (a-b) := ⟨h.1.sub k.1,by rw [integral_sub h.1 k.1,h.2,k.2]⟩
lemma HI.mul (h : HI μ f a) (c : ℝ) : HI μ (fun x=>c*f x) (c*a) := ⟨h.1.const_mul c,by rw [integral_const_mul,h.2]⟩
lemma HI.sum {ι} (s : Finset ι) {f : ι → α → ℝ} {a : ι → ℝ} (h : ∀ i∈s, HI μ (f i) (a i)) : HI μ (fun x=>∑ i∈s,f i x) (∑ i∈s,a i) := …  -- left out, as it's much like another proof
lemma HI.fub {β} [MeasurableSpace β] {ν : Measure β} [SFinite μ] [SFinite ν] {F : α×β → ℝ} (h : HI μ f a) (m : Measurable F) (p : ∀ x,0≤F x) (k : ∀ᵐ x ∂μ,HI ν (fun y=>F (x,y)) (f x)) : HI (μ.prod ν) F a := …  -- left out, as it's much like another proof
lemma HI.mp {β} [MeasurableSpace β] {ν : Measure β} (h : HI μ f a) {e : β ≃ᵐ α} (m : MeasurePreserving e ν μ) : HI ν (fun x=>f (e x)) a :=
 ⟨(m.integrable_comp_emb e.measurableEmbedding).2 h.1,(m.integral_comp' f).trans h.2⟩
lemma HI.pr {β} [MeasurableSpace β] {ν : Measure β} [SFinite μ] [SFinite ν] {g : β → ℝ} (h : HI μ f a) (k : HI ν g b) : HI (μ.prod ν) (fun x=>f x.1*g x.2) (a*b) := ⟨h.1.mul_prod k.1,by rw [integral_prod_mul,h.2,k.2]⟩
end
lemma HI.pi {α} [MeasureSpace α] [SigmaFinite (volume:Measure α)] {n} {f : Fin n → α → ℝ} {a : Fin n → ℝ} (h : ∀ i,HI volume (f i) (a i)) : HI volume (fun x : Fin n → α=>∏ i,f i (x i)) (∏ i,a i) := …  -- left out, as it's much like another proof
def G (s : ℝ) (A x : Space) := exp (-‖x-A‖^2/s)/√(π*s)^3
lemma G0 (s A x) : 0≤G s A x := by unfold G;positivity
lemma Gp {s} (h:0< s) (A x) : 0<G s A x := by unfold G;positivity
lemma Gs (s A x) : G s A x=G s x A := by simp [G,norm_sub_rev]
lemma ns (x : Space) : ‖x‖^2=∑ k,x k^2 := by simp [EuclideanSpace.norm_sq_eq]
open ProbabilityTheory in
lemma mom1 {s : ℝ} (h:0< s) (A a b c : ℝ) : HI volume (fun x:ℝ=>exp (-(x-A)^2/s)/√(π*s)*(a*(x-A)^2+b*x+c)) (a*(s/2)+b*A+c) := by
 obtain ⟨v,hv⟩ : ∃ v:NNReal,(v:ℝ)=s/2 := ⟨⟨s/2,by positivity⟩,rfl⟩
 have n : v≠0 := by rintro rfl;simp at hv;/-> hv : 0 = s / 2  ⊢ False -/ linarith
 have m : MemLp id 2 (gaussianReal A v) := memLp_id_gaussianReal 2
 have h2 : HI (gaussianReal A v) (fun x=>(x-A)^2) (s/2) := ⟨(m.sub (memLp_const A)).integrable_sq,by
  --> ⊢ ∫ (x : ℝ), (fun x => (x - A) ^ 2) x ∂gaussianReal A v = s / 2
  have := variance_id_gaussianReal (μ:=A) (v:=v)
  --> this : Var[id; gaussianReal A v] = ↑v
  rw [variance_eq_integral aemeasurable_id] at this
  --> this : ∫ (ω : ℝ), (id ω - ∫ (x : ℝ), id x ∂gaussianReal A v) ^ 2 ∂gaussianReal A v = ↑v
  simpa [hv] using this⟩
 have h1 : HI (gaussianReal A v) (fun x=>x) A := ⟨m.integrable (by norm_num),by simp⟩
 have h0 : HI (gaussianReal A v) (fun x=>c) c := ⟨by simp,by simp⟩
 obtain ⟨i,e⟩ := ((h2.mul a).add (h1.mul b)).add h0
 --> i : Integrable (fun x => a * (x - A) ^ 2 + b * x + c) (gaussianReal A v)
 --> e : ∫ (x : ℝ), (fun x => a * (x - A) ^ 2 + b * x + c) x ∂gaussianReal A v = a * (s / 2) + b * A + c
 rw [integral_gaussianReal_eq_integral_smul n] at e
 --> e : ∫ (x : ℝ), gaussianPDFReal A v x • (a * (x - A) ^ 2 + b * x + c) = a * (s / 2) + b * A + c
 rw [gaussianReal_of_var_ne_zero _ n,integrable_withDensity_iff_integrable_smul' (measurable_gaussianPDF _ _) (by simp [gaussianPDF])] at i
 --> i : Integrable (fun x => (gaussianPDF A v x).toReal • (a * (x - A) ^ 2 + b * x + c)) ℙ
 simp only [toReal_gaussianPDF] at i
 --> i : Integrable (fun x => gaussianPDFReal A v x • (a * (x - A) ^ 2 + b * x + c)) ℙ
 refine HI.cg ⟨i,e⟩ (fun x=>?_) rfl
 --> x : ℝ  ⊢ gaussianPDFReal A v x • (a * (x - A) ^ 2 + b * x + c) = …
 simp only [gaussianPDFReal,hv,smul_eq_mul,show 2*π*(s/2)=π*s by ring,show 2*(s/2)=s by ring];/-> ⊢ (√(π * s))⁻¹ * rexp (-(x - A) ^ 2 / s) * (a * (x - A) ^ 2 + b * x + c) = … -/ ring
lemma mom3 {s} (h:0< s) (A : Space) (k) (a b c : ℝ) : HI volume (fun x=>G s A x*(a*(x k-A k)^2+b*x k+c)) (a*(s/2)+b*A k+c) := by
 refine ((HI.pi fun i=>mom1 h (A i) (if i=k then a else 0) (if i=k then b else 0) (if i=k then c else 1)).mp (EuclideanSpace.volume_preserving_symm_measurableEquiv_toLp (Fin 3))).cg (fun x=>?_) ?_
 --> x : WithLp 2 (Fin 3 → ℝ)
 --> ⊢ ∏ i, rexp (-((MeasurableEquiv.toLp 2 (Fin 3 → ℝ)).symm x i - A.ofLp i) ^ 2 / s) / √(π * s) * ((if i = k then a else 0) * ((MeasurableEquiv.toLp 2 (Fin 3 → ℝ)).symm x i - A.ofLp i) ^ 2 + (if i = k then b else 0) * (MeasurableEquiv.toLp 2 (Fin 3 → ℝ)).symm x i + if i = k then c else 1) = …
 · fin_cases k <;> simp [G,ns,Fin.prod_univ_three,Fin.sum_univ_three,add_div,exp_add] <;> ring
 --> ⊢ ∏ i, ((if i = k then a else 0) * (s / 2) + (if i = k then b else 0) * A.ofLp i + if i = k then c else 1) = a * (s / 2) + b * A.ofLp k + c
 · fin_cases k <;> simp [Fin.prod_univ_three]
lemma G1 {s} (h:0< s) (A) : HI volume (G s A) 1 := by simpa using mom3 h A 0 0 0 1
def cen (s t : ℝ) (A B : Space) := (s+t)⁻¹ • (t • A+s • B)
lemma GG {s t} (h:0< s) (k:0<t) (A B x) : G s A x*G t B x=G (s+t) B A*G (s*t/(s+t)) (cen s t A B) x := by
 simp only [G,div_mul_div_comm,←exp_add,←mul_pow]
 congr 2
 · simp [ns,cen,Fin.sum_univ_three];field_simp;ring
 · rw [←sqrt_mul (by positivity),←sqrt_mul (by positivity)];congr 1;field_simp
lemma cv {s t} (h:0< s) (k:0<t) (A B) : HI volume (fun x=>G s A x*G t B x) (G (s+t) B A) :=
 ((G1 (by positivity) _).mul _).cg (fun x=>(GG h k A B x).symm) (mul_one _)
def K (s : ℝ) (A B : Space) := KK s (‖A-B‖^2)
lemma Ks (s A B) : K s A B=K s B A := by simp [K,norm_sub_rev]
def ga (r t : ℝ) := 2/√π*exp (-r^2*t^2)
lemma gac (r) : Continuous (ga r) := by unfold ga;/-> ⊢ Continuous fun t => 2 / √π * rexp (-r ^ 2 * t ^ 2) -/ fun_prop
lemma gap (r t) : 0<ga r t := by unfold ga;positivity
lemma Ke {s} (h:0< s) (A B) : K s A B=∫ t in 0..(√s)⁻¹,ga ‖A-B‖ t := by
 have := intervalIntegral.smul_integral_comp_mul_left (a:=0) (b:=1) (ga ‖A-B‖) (√s)⁻¹
 --> this : (√s)⁻¹ • ∫ (x : ℝ) in 0..1, ga ‖A - B‖ ((√s)⁻¹ * x) = ∫ (x : ℝ) in (√s)⁻¹ * 0..(√s)⁻¹ * 1, ga ‖A - B‖ x
 rw [mul_zero,mul_one] at this
 --> this : (√s)⁻¹ • ∫ (x : ℝ) in 0..1, ga ‖A - B‖ ((√s)⁻¹ * x) = ∫ (x : ℝ) in 0..(√s)⁻¹, ga ‖A - B‖ x
 rw [←this]
 --> ⊢ K s A B = (√s)⁻¹ • ∫ (x : ℝ) in 0..1, ga ‖A - B‖ ((√s)⁻¹ * x)
 simp only [K,KK,boys,ga,intervalIntegral.integral_const_mul,mul_pow,inv_pow,sq_sqrt h.le,smul_eq_mul,mul_zero,pow_zero,one_mul]
 --> ⊢ 2 / √π / √s * ∫ (t : ℝ) in 0..1, rexp (-(‖A - B‖ ^ 2 / s) * t ^ 2) = (√s)⁻¹ * (2 / √π * ∫ (x : ℝ) in 0..1, rexp (-‖A - B‖ ^ 2 * (s⁻¹ * x ^ 2)))
 ring_nf
lemma Kp {s} (h:0< s) (A B) : 0<K s A B := by
 rw [Ke h];/-> ⊢ 0 < ∫ (t : ℝ) in 0..(√s)⁻¹, ga ‖A - B‖ t -/ exact intervalIntegral.intervalIntegral_pos_of_pos ((gac _).intervalIntegrable _ _) (gap _) (by positivity)
lemma gai {r} (h:0<r) : HI (volume.restrict (Set.Ioi 0)) (ga r) (1/r) := by
 refine .of ?_ (by positivity)
 --> ⊢ ∫ (x : ℝ) in Set.Ioi 0, ga r x = 1 / r
 simp only [ga,integral_const_mul,integral_gaussian_Ioi,sqrt_div pi_pos.le,sqrt_sq h.le];/-> ⊢ 2 / √π * (√π / r / 2) = 1 / r -/ field_simp
lemma np {A B:Space} (h:A≠B) : 0<‖A-B‖ := by simpa [sub_eq_zero]
lemma Kle {s} (h:0< s) {A B} (n:A≠B) : K s A B≤1/‖A-B‖ := by
 rw [Ke h,←(gai (np n)).2,intervalIntegral.integral_of_le (by positivity)]
 exact setIntegral_mono_set (gai (np n)).1 (.of_forall fun _=>(gap _ _).le) (.of_forall fun _ h=>h.1)
lemma sbs (s) (hs:0 ≤ s) (A B) : ∫ t in (fun u=>(√(s+u))⁻¹) '' Set.Ioi 0,ga ‖A-B‖ t=∫ u in Set.Ioi 0,π*G (s+u) B A := by
 rw [integral_image_eq_integral_abs_deriv_smul measurableSet_Ioi (f':=fun u=> -(1/(2*√(s+u)))/√(s+u)^2)]
 --> ⊢ ∫ (x : ℝ) in Set.Ioi 0, |-(1 / (2 * √(s + x))) / √(s + x) ^ 2| • ga ‖A - B‖ (√(s + x))⁻¹ = …
 · refine setIntegral_congr_fun measurableSet_Ioi fun u (h:0<u)=>?_
   --> u : ℝ;  h : 0 < u
   --> ⊢ |-(1 / (2 * √(s + u))) / √(s + u) ^ 2| • ga ‖A - B‖ (√(s + u))⁻¹ = π * G (s + u) B A
   have p : 0< s+u := by positivity
   rw [neg_div,abs_neg,abs_of_pos (by positivity),ga,G,sqrt_mul pi_pos.le,show -‖A-B‖^2*(√(s+u))⁻¹^2= -‖A-B‖^2/(s+u) by rw [inv_pow,sq_sqrt p.le];rfl,smul_eq_mul]
   --> ⊢ 1 / (2 * √(s + u)) / √(s + u) ^ 2 * (2 / √π * rexp (-‖A - B‖ ^ 2 / (s + u))) = π * (rexp (-‖A - B‖ ^ 2 / (s + u)) / (√π * √(s + u)) ^ 3)
   field_simp;/-> ⊢ √π ^ 2 = π -/ exact sq_sqrt pi_pos.le
 --> ⊢ ∀ x ∈ Set.Ioi 0, HasDerivWithinAt (fun u => (√(s + u))⁻¹) (-(1 / (2 * √(s + x))) / √(s + x) ^ 2) (Set.Ioi 0) x
 · intro u (h:0<u)
   --> u : ℝ;  h : 0 < u
   --> ⊢ HasDerivWithinAt (fun u => (√(s + u))⁻¹) (-(1 / (2 * √(s + u))) / √(s + u) ^ 2) (Set.Ioi 0) u
   exact ((((hasDerivAt_id' u).const_add s).sqrt (by positivity)).inv (by positivity)).hasDerivWithinAt
 --> ⊢ Set.InjOn (fun u => (√(s + u))⁻¹) (Set.Ioi 0)
 · intro u (h:0<u) v (k:0<v) e
   --> u : ℝ;  h : 0 < u;  v : ℝ;  k : 0 < v;  e : (fun u => (√(s + u))⁻¹) u = (fun u => (√(s + u))⁻¹) v
   --> ⊢ u = v
   have := (sqrt_inj (by positivity) (by positivity)).1 (inv_injective e);/-> this : s + u = s + v -/ linarith
lemma rep0 {A B:Space} (n:A≠B) : HI (volume.restrict (Set.Ioi 0)) (fun u=>π*G (0+u) B A) (1/‖A-B‖) := by
 refine .of ?_ (one_div_pos.2 (np n))
 --> ⊢ ∫ (x : ℝ) in Set.Ioi 0, π * G (0 + x) B A = 1 / ‖A - B‖
 rw [←sbs 0 le_rfl,←(gai (np n)).2];congr 2;ext t;constructor
 --> t : ℝ  ⊢ t ∈ (fun u => (√(0 + u))⁻¹) '' Set.Ioi 0 → t ∈ Set.Ioi 0
 · rintro ⟨u,(h:0<u),rfl⟩;/-> u : ℝ;  h : 0 < u  ⊢ (fun u => (√(0 + u))⁻¹) u ∈ Set.Ioi 0 -/ simp [h]
 --> t : ℝ  ⊢ t ∈ Set.Ioi 0 → t ∈ (fun u => (√(0 + u))⁻¹) '' Set.Ioi 0
 · intro (h:0<t);/-> h : 0 < t -/ exact ⟨t⁻¹^2,by simp [h],by simp [h.le]⟩
lemma rep {s} (h:0< s) (A B) : HI (volume.restrict (Set.Ioi 0)) (fun u=>π*G (s+u) B A) (K s A B) := by
 refine .of ?_ (Kp h A B)
 --> ⊢ ∫ (x : ℝ) in Set.Ioi 0, π * G (s + x) B A = K s A B
 rw [←sbs s h.le,Ke h,intervalIntegral.integral_of_le (by positivity),integral_Ioc_eq_integral_Ioo];congr 2;ext t;constructor
 --> t : ℝ  ⊢ t ∈ (fun u => (√(s + u))⁻¹) '' Set.Ioi 0 → t ∈ Set.Ioo 0 (√s)⁻¹
 · rintro ⟨u,(k:0<u),rfl⟩;/-> u : ℝ;  k : 0 < u  ⊢ (fun u => (√(s + u))⁻¹) u ∈ Set.Ioo 0 (√s)⁻¹ -/ exact ⟨by positivity,by dsimp only;gcongr;/-> ⊢ s < s + u -/ linarith⟩
 --> t : ℝ  ⊢ t ∈ Set.Ioo 0 (√s)⁻¹ → t ∈ (fun u => (√(s + u))⁻¹) '' Set.Ioi 0
 · rintro ⟨a,b⟩
   --> a : 0 < t;  b : t < (√s)⁻¹
   refine ⟨t⁻¹^2-s,?_,by simp [a.le]⟩
   --> ⊢ t⁻¹ ^ 2 - s ∈ Set.Ioi 0
   exact sub_pos.2 ((sqrt_lt' (by positivity)).1 ((lt_inv_comm₀ a (by positivity)).1 b))
lemma sm {s t} (h:0< s) (k:0≤t) (A B) {f : Space → ℝ} (e:∀ᵐ x,HI (volume.restrict (Set.Ioi 0)) (fun u=>π*G (t+u) B x) (f x)) : HI volume (fun x=>G s A x*f x) (K (s+t) A B) := by
 have p : 0< s+t := by positivity
 have F := (rep p A B).fub (ν:=volume) (F:=fun z:ℝ×Space=>G s A z.2*(π*G (t+z.1) B z.2)) (by unfold G;fun_prop) (by intro x;unfold G;positivity) (by
  --> ⊢ ∀ᵐ (x : ℝ) ∂volume.restrict (Set.Ioi 0), HI volume (fun y => G s A (x, y).2 * (π * G (t + (x, y).1) B (x, y).2)) (π * G (s + t + x) B A)
  filter_upwards [ae_restrict_mem measurableSet_Ioi] with u (hu:0<u)
  --> u : ℝ;  hu : 0 < u  ⊢ HI volume (fun y => G s A y * (π * G (t + u) B y)) (π * G (s + t + u) B A)
  exact ((cv h (t:=t+u) (by positivity) A B).mul π).cg (fun x=>by ring) (by rw [add_assoc]))
 --> F : HI ((volume.restrict (Set.Ioi 0)).prod volume) (fun z => G s A z.2 * (π * G (t + z.1) B z.2)) (K (s + t) A B)
 refine .of ?_ (Kp p A B)
 --> ⊢ ∫ (x : Space), G s A x * f x = K (s + t) A B
 rw [←F.2,integral_prod_symm _ F.1]
 --> ⊢ ∫ (x : Space), G s A x * f x = ∫ (y : Space), ∫ (x : ℝ) in Set.Ioi 0, G s A (x, y).2 * (π * G (t + (x, y).1) B (x, y).2)
 exact integral_congr_ae (e.mono fun x e=>by dsimp only;/-> x : Space;  e : HI (volume.restrict (Set.Ioi 0)) (fun u => π * G (t + u) B x) (f x)  ⊢ G s A x * f x = ∫ (x_1 : ℝ) in Set.Ioi 0, G s A x * (π * G (t + x_1) B x) -/ rw [integral_const_mul,e.2])
lemma Gn {s} (h:0< s) (A B) : HI volume (fun x=>G s A x*(1/‖x-B‖)) (K s A B) := by
 simpa only [add_zero] using sm h le_rfl A B ((volume.ae_ne B).mono fun x=>rep0)
lemma Ge {s t} (h:0< s) (k:0<t) (A B) : HI volume (fun z:Space×Space=>G s A z.1*(G t B z.2*(1/‖z.2-z.1‖))) (K (s+t) A B) :=
 (sm h k.le A B (.of_forall fun x=>rep k x B)).fub (by unfold G;fun_prop) (by intro x;unfold G;positivity) (.of_forall fun x=>by rw [Ks];/-> ⊢ HI volume (fun y => G s A (x, y).1 * (G t B (x, y).2 * (1 / ‖(x, y).2 - (x, y).1‖))) (G s A x * K t B x) -/ exact (Gn k B x).mul (G s A x))
abbrev Cf := Fin 14 → Space
lemma one {f : Fin 14 → Space → ℝ} {a : Fin 14 → ℝ} (h:∀ k,HI volume (f k) (a k)) (i) {g : Space → ℝ} {v} (e:HI volume g v) : HI volume (fun x:Cf=>g (x i)*∏ k∈univ.erase i,f k (x k)) (v*∏ k∈univ.erase i,a k) := by
 refine (HI.pi (f:=fun k=>if k=i then g else f k) (a:=fun k=>if k=i then v else a k) (fun k=>by split_ifs;exacts [e,h k])).cg (fun x=>?_) ?_
 --> x : Fin 14 → Space
 --> ⊢ ∏ i_1, (if i_1 = i then g else f i_1) (x i_1) = g (x i) * ∏ k ∈ univ.erase i, f k (x k)
 all_goals
  rw [←mul_prod_erase _ _ (mem_univ i),if_pos rfl];congr 1
  exact prod_congr rfl fun k m=>by rw [if_neg (ne_of_mem_erase m)]
lemma two {f : Fin 14 → Space → ℝ} {a : Fin 14 → ℝ} (h:∀ k,HI volume (f k) (a k)) {i j} (n:j≠i) {v} (e:HI volume (fun z:Space×Space=>f i z.1*(f j z.2*(1/‖z.2-z.1‖))) v) : HI volume (fun x:Cf=>1/‖x i-x j‖*∏ k,f k (x k)) (v*∏ k,if k=i∨k=j then 1 else a k) := by
 obtain ⟨j,rfl⟩ := Fin.exists_succAbove_eq n
 --> j : Fin 13;  n : i.succAbove j ≠ i
 --> e : HI volume (fun z => f i z.1 * (f (i.succAbove j) z.2 * (1 / ‖z.2 - z.1‖))) v
 --> ⊢ HI volume (fun x => 1 / ‖x i - x (i.succAbove j)‖ * ∏ k, f k (x k)) (v * ∏ k, if k = i ∨ k = i.succAbove j then 1 else a k)
 have p := (HI.pr e (HI.pi fun k=>h (i.succAbove (j.succAbove k)))).mp (MeasurePreserving.symm _ volume_preserving_prodAssoc)
 --> p : HI volume (fun x => f i (MeasurableEquiv.prodAssoc.symm x).1.1 * (f (i.succAbove j) (MeasurableEquiv.prodAssoc.symm x).1.2 * (1 / ‖(MeasurableEquiv.prodAssoc.symm x).1.2 - (MeasurableEquiv.prodAssoc.symm x).1.1‖)) * ∏ i_1, f (i.succAbove (j.succAbove i_1)) ((MeasurableEquiv.prodAssoc.symm x).2 i_1)) (v * ∏ i_1, a (i.succAbove (j.succAbove i_1)))
 have q := p.mp (e:=(MeasurableEquiv.refl Space).prodCongr (MeasurableEquiv.piFinSuccAbove (fun _=>Space) j)) ((MeasurePreserving.id volume).prod (volume_preserving_piFinSuccAbove (fun _=>Space) j))
 refine (q.mp (volume_preserving_piFinSuccAbove (fun _=>Space) i)).cg (fun x=>?_) ?_
 --> x : Fin (13 + 1) → Space  ⊢ (long)
 · rw [Fin.prod_univ_succAbove _ i,Fin.prod_univ_succAbove _ j,norm_sub_rev (x i)]
   change f i (x i)*(f _ (x (i.succAbove j))*(1/‖x (i.succAbove j)-x i‖))*(∏ k,f _ (x (i.succAbove (j.succAbove k))))=_
   --> ⊢ f i (x i) * (f (i.succAbove j) (x (i.succAbove j)) * (1 / ‖x (i.succAbove j) - x i‖)) * ∏ k, f (i.succAbove (j.succAbove k)) (x (i.succAbove (j.succAbove k))) = 1 / ‖x (i.succAbove j) - x i‖ * (f i (x i) * (f (i.succAbove j) (x (i.succAbove j)) * ∏ i_1, f (i.succAbove (j.succAbove i_1)) (x (i.succAbove (j.succAbove i_1)))))
   ring
 --> ⊢ v * ∏ i_1, a (i.succAbove (j.succAbove i_1)) = v * ∏ k, if k = i ∨ k = i.succAbove j then 1 else a k
 · rw [Fin.prod_univ_succAbove _ i,Fin.prod_univ_succAbove _ j];/-> ⊢ … = v * ((if i = i ∨ i = i.succAbove j then 1 else a i) * ((if i.succAbove j = i ∨ i.succAbove j = i.succAbove j then 1 else a (i.succAbove j)) * ∏ i_1, if i.succAbove (j.succAbove i_1) = i ∨ i.succAbove (j.succAbove i_1) = i.succAbove j then 1 else a (i.succAbove (j.succAbove i_1)))) -/ simp
def LI (w:Cf → ℝ) := ∀ u:Cf → ℝ,Continuous u → HasCompactSupport u → Integrable fun x=>w x*u x
lemma li {w:Cf → ℝ} (h:Integrable fun x=>w x*∏ k,G 1 0 (x k)) : LI w := by
 intro u c s
 --> u : Cf → ℝ;  c : Continuous u;  s : HasCompactSupport u  ⊢ Integrable (fun x => w x * u x) volume
 have p (x:Cf) : ∏ k,G 1 0 (x k)≠0 := (prod_pos fun _ _=>Gp one_pos _ _).ne'
 have d : Continuous fun x:Cf=>u x*(∏ k,G 1 0 (x k))⁻¹ := c.mul (.inv₀ (by unfold G;fun_prop) p)
 obtain ⟨M,m⟩ := d.bounded_above_of_compact_support s.mul_right
 --> M : ℝ;  m : ∀ (x : Cf), ‖u x * (∏ k, G 1 0 (x k))⁻¹‖ ≤ M
 exact (h.mul_bdd d.aestronglyMeasurable (.of_forall m)).congr (.of_forall fun x=>by have:=p x;dsimp only;/-> x : Cf;  this : ∏ k, G 1 0 (x k) ≠ 0  ⊢ (w x * ∏ k, G 1 0 (x k)) * (u x * (∏ k, G 1 0 (x k))⁻¹) = w x * u x -/ field_simp)
lemma lin (i A) : LI fun x=>1/‖x i-A‖ := li ((one (fun _=>G1 one_pos 0) i (Gn one_pos 0 A)).cg (fun x=>by rw [←mul_prod_erase _ _ (mem_univ i)];ring) rfl).1
lemma lie (i j) : LI fun x=>1/‖x i-x j‖ := by
 by_cases n:j=i
 --> n : j = i
 · simp [LI,n]
 --> n : ¬j = i
 · exact li (two (fun _=>G1 one_pos 0) n (Ge one_pos one_pos 0 0)).1
def vec (f:ℕ → ℝ) : Space := !₂[f 0,f 1,f 2]
lemma veck (f) (k:Fin 3) : vec f k=f k := by fin_cases k <;> rfl
lemma vd (f g:ℕ → ℝ) : ∑ k∈range 3,(f k-g k)^2=‖vec f-vec g‖^2 := by simp [ns,veck,Finset.sum_range]
abbrev Y (a) := vec (X a)
lemma nuc : nuclei=(List.range 7).map fun a=>(Z a,Y a) := by norm_num [nuclei,List.range_succ,Z,Y,vec,X]
lemma tri (n) (f:ℕ → ℕ → ℝ) (h:∀ a b,f a b=f b a) : ∑ a∈range n,∑ b∈range n,f a b=∑ a∈range n,(f a a+2*∑ b∈range a,f a b) := …  -- left out, as it's much like another proof
abbrev Mo := molecule 14 7 nuclei
lemma pot (x:Cf) : Mo.potential x=1/2*(∑ i,∑ j,1/‖x i-x j‖)-(∑ i,∑ a∈range 7,Z a*(1/‖x i-Y a‖))+NR := by
 have a : nuclearRepulsion nuclei=NR := by
  simp only [NR,vd,sqrt_sq (norm_nonneg _)]
  --> ⊢ nuclearRepulsion nuclei = ∑ x ∈ range 7, ∑ x_1 ∈ range x, Z x_1 * Z x / ‖vec (X x_1) - vec (X x)‖
  simp [nuc,List.range_succ,nuclearRepulsion,sum_range_succ,Y];ring
 have b (i j) : 1/‖x i-x j‖=(if j < i then 1/‖x i-x j‖ else 0)+(if i<j then 1/‖x j-x i‖ else 0) := by
  rcases lt_trichotomy i j with h|h|h
  --> h : i < j
  · simp [h,h.not_gt,norm_sub_rev]
  --> h : i = j
  · simp [h]
  --> h : j < i
  · simp [h,h.not_gt]
 have c : ∑ i,∑ j,1/‖x i-x j‖=2*∑ i,∑ j∈Iio i,1/‖x i-x j‖ := by
  rw [sum_congr rfl fun i _=>sum_congr rfl fun j _=>b i j]
  --> ⊢ ∑ i, ∑ j, ((if j < i then 1 / ‖x i - x j‖ else 0) + if i < j then 1 / ‖x j - x i‖ else 0) = 2 * ∑ i, ∑ j < i, 1 / ‖x i - x j‖
  simp only [sum_add_distrib];rw [add_comm,sum_comm];simp only [←sum_filter,filter_gt_eq_Iio];/-> ⊢ ∑ x_1, ∑ x_2 < x_1, 1 / ‖x x_1 - x x_2‖ + ∑ x_1, ∑ x_2 < x_1, 1 / ‖x x_1 - x x_2‖ = 2 * ∑ x_1, ∑ x_2 < x_1, 1 / ‖x x_1 - x x_2‖ -/ ring
 have d (i) : (nuclei.map fun n=>n.1/‖x i-n.2‖).sum=∑ a∈range 7,Z a*(1/‖x i-Y a‖) := by
  simp [nuc,List.range_succ,sum_range_succ];/-> ⊢ Z 0 / ‖x i - Y 0‖ + (Z 1 / ‖x i - Y 1‖ + (Z 2 / ‖x i - Y 2‖ + (Z 3 / ‖x i - Y 3‖ + (Z 4 / ‖x i - Y 4‖ + (Z 5 / ‖x i - Y 5‖ + Z 6 / ‖x i - Y 6‖))))) = Z 0 * ‖x i - Y 0‖⁻¹ + Z 1 * ‖x i - Y 1‖⁻¹ + Z 2 * ‖x i - Y 2‖⁻¹ + Z 3 * ‖x i - Y 3‖⁻¹ + Z 4 * ‖x i - Y 4‖⁻¹ + Z 5 * ‖x i - Y 5‖⁻¹ + Z 6 * ‖x i - Y 6‖⁻¹ -/ ring
 simp only [molecule,coulomb,a,c,d,sum_sub_distrib];/-> ⊢ ∑ x_1, ∑ j < x_1, 1 / ‖x x_1 - x j‖ - ∑ x_1, ∑ a ∈ range 7, Z a * (1 / ‖x x_1 - Y a‖) + NR = 1 / 2 * (2 * ∑ x_1, ∑ j < x_1, 1 / ‖x x_1 - x j‖) - ∑ x_1, ∑ a ∈ range 7, Z a * (1 / ‖x x_1 - Y a‖) + NR -/ ring
lemma potI {u:Cf → ℝ} {e:Fin 14 → Fin 14 → ℝ} {v:Fin 14 → ℕ → ℝ} {n} (h:∀ i j,HI volume (fun x=>1/‖x i-x j‖*u x) (e i j)) (k:∀ i a,HI volume (fun x=>1/‖x i-Y a‖*u x) (v i a)) (l:HI volume u n) : HI volume (fun x=>Mo.potential x*u x) (1/2*(∑ i,∑ j,e i j)-(∑ i,∑ a∈range 7,Z a*v i a)+NR*n) :=
 ((((HI.sum _ fun i _=>HI.sum _ fun j _=>h i j).mul _).sub (HI.sum _ fun i _=>HI.sum _ fun a _=>(k i a).mul _)).add (l.mul _)).cg (fun x=>by simp only [pot,add_mul,sub_mul,mul_assoc,sum_mul]) rfl
abbrev dir (i:Fin 14) (k:Fin 3) : Cf := Pi.single i (EuclideanSpace.single k 1)
lemma kin (f x) : kinetic Mo.mass f x=∑ i,∑ k,fderiv ℝ f x (dir i k)^2/2 := by simp only [kinetic,molecule,mul_one]
lemma cs2 {f:Cf → ℝ} (h:HasCompactSupport f) : HasCompactSupport fun x=>f x^2 := h.comp_left (g:=fun t:ℝ=>t^2) (by simp)
def ip (u v:ℕ → ℝ) := ∑ b∈range 54,∑ c∈range 54,u b*v c*S b c
lemma Se (a b) : S a b=G (bw a+bw b) (vec (bc b)) (vec (bc a)) := by simp only [S,dd,vd,G]
lemma ips (u v) : ip u v=ip v u := by
 unfold ip;rw [sum_comm];refine sum_congr rfl fun a _=>sum_congr rfl fun b _=>?_
 --> a : ℕ;  x✝¹ : a ∈ range 54;  b : ℕ;  x✝ : b ∈ range 54  ⊢ u b * v a * S b a = v a * u b * S a b
 rw [Se,Se,Gs,add_comm];/-> ⊢ u b * v a * G (bw a + bw b) (vec (bc b)) (vec (bc a)) = v a * u b * G (bw a + bw b) (vec (bc b)) (vec (bc a)) -/ ring
lemma ipl (u v w:ℕ → ℝ) (t) : ip (fun a=>u a-t*v a) w=ip u w-t*ip v w := by simp only [ip,sub_mul,sum_sub_distrib,mul_sum,mul_assoc]
lemma gso (F:Facts) (k) : k≤7 → ∀ i j,j<k → j< i → ip (GS k i) (GS k j)=0 := by
 induction k with
 --> ⊢ 0 ≤ 7 → ∀ (i j : ℕ), j < 0 → j < i → ip (GS 0 i) (GS 0 j) = 0
 | zero=>simp
 | succ k ih=>
  --> ih : k ≤ 7 → ∀ (i j : ℕ), j < k → j < i → ip (GS k i) (GS k j) = 0
  --> ⊢ k + 1 ≤ 7 → ∀ (i j : ℕ), j < k + 1 → j < i → ip (GS (k + 1) i) (GS (k + 1) j) = 0
  intro h i j a b
  --> h : k + 1 ≤ 7;  i j : ℕ;  a : j < k + 1;  b : j < i
  have ih := ih (by omega)
  --> ih : ∀ (i j : ℕ), j < k → j < i → ip (GS k i) (GS k j) = 0
  have e (i) : GS (k+1) i=if i<k+1 then GS k i else fun a=>GS k i a-ip (GS k i) (GS k k)/ip (GS k k) (GS k k)*GS k k a := by
   ext a;rw [GS,if_neg (by omega)];/-> a : ℕ  ⊢ (if i < k + 1 then GS (k + 1 - 1) i a else GS (k + 1 - 1) i a - ((∑ b ∈ range 54, ∑ c ∈ range 54, GS (k + 1 - 1) i b * GS (k + 1 - 1) (k + 1 - 1) c * S b c) / ∑ b ∈ range 54, ∑ c ∈ range 54, GS (k + 1 - 1) (k + 1 - 1) b * GS (k + 1 - 1) (k + 1 - 1) c * S b c) * GS (k + 1 - 1) (k + 1 - 1) a) = (if i < k + 1 then GS k i else …) a -/ split_ifs <;> rfl
  rw [e j,if_pos a,e i];split_ifs
  --> h✝ : i < k + 1  ⊢ ip (GS k i) (GS k j) = 0
  · exact ih i j (by omega) b
  --> h✝ : ¬i < k + 1
  --> ⊢ ip (fun a => GS k i a - ip (GS k i) (GS k k) / ip (GS k k) (GS k k) * GS k k a) (GS k j) = 0
  rw [ipl]
  --> ⊢ ip (GS k i) (GS k j) - ip (GS k i) (GS k k) / ip (GS k k) (GS k k) * ip (GS k k) (GS k j) = 0
  by_cases c:j=k
  --> c : j = k
  · have : 0< ip (GS k k) (GS k k) := F.2.1 k (by omega) k (by omega)
    rw [c,div_mul_cancel₀ _ this.ne',sub_self]
  --> c : ¬j = k
  · rw [ih i j (by omega) b,ih k j (by omega) (by omega)];/-> ⊢ 0 - ip (GS k i) (GS k k) / ip (GS k k) (GS k k) * 0 = 0 -/ simp
lemma orth (F:Facts) {i j} (a:i<7) (b:j<7) : ip (C i) (C j)=if i=j then 1 else 0 := by
 have : ip (C i) (C j)=ip (GS 7 i) (GS 7 j)/(√(NN 7 i)*√(NN 7 j)) := by
  simp only [ip,C,sum_div];/-> ⊢ ∑ b ∈ range 54, ∑ c ∈ range 54, GS 7 i b / √(NN 7 i) * (GS 7 j c / √(NN 7 j)) * S b c = ∑ x ∈ range 54, ∑ i_1 ∈ range 54, GS 7 i x * GS 7 j i_1 * S x i_1 / (√(NN 7 i) * √(NN 7 j)) -/ exact sum_congr rfl fun a _=>sum_congr rfl fun b _=>by ring
 rw [this];rcases lt_trichotomy i j with h|rfl|h
 --> h : i < j  ⊢ ip (GS 7 i) (GS 7 j) / (√(NN 7 i) * √(NN 7 j)) = if i = j then 1 else 0
 · rw [ips,gso F 7 le_rfl j i a h];/-> ⊢ 0 / (√(NN 7 i) * √(NN 7 j)) = if i = j then 1 else 0 -/ simp [h.ne]
 --> b : i < 7;  this : ip (C i) (C i) = ip (GS 7 i) (GS 7 i) / (√(NN 7 i) * √(NN 7 i))
 --> ⊢ ip (GS 7 i) (GS 7 i) / (√(NN 7 i) * √(NN 7 i)) = if i = i then 1 else 0
 · have p := F.2.1 7 (by omega) i a
   --> p : 0 < NN 7 i
   rw [mul_self_sqrt p.le,if_pos rfl];/-> ⊢ ip (GS 7 i) (GS 7 i) / NN 7 i = 1 -/ exact div_self p.ne'
 --> h : j < i  ⊢ ip (GS 7 i) (GS 7 j) / (√(NN 7 i) * √(NN 7 j)) = if i = j then 1 else 0
 · rw [gso F 7 le_rfl i j b h];simp [h.ne']
lemma flat (m n) (f:ℕ → ℝ) : ∑ p∈range (n*m),f p=∑ a∈range m,∑ b∈range n,f (n*a+b) := by
 induction m with
 | zero=>simp
 | succ m ih=>rw [Nat.mul_succ,sum_range_add,ih,sum_range_succ]
lemma fla (f:ℕ → ℕ → ℝ) : ∑ a∈range 54,∑ b∈range 54,f a b=∑ p∈range 2916,f (p/54) (p%54) := by
 rw [flat 54 54];refine sum_congr rfl fun a _=>sum_congr rfl fun b h=>?_
 --> a : ℕ;  x✝ : a ∈ range 54;  b : ℕ;  h : b ∈ range 54
 --> ⊢ f a b = f ((54 * a + b) / 54) ((54 * a + b) % 54)
 rw [mem_range] at h;/-> h : b < 54 -/ congr 1 <;> omega
def ph (i x) := ∑ a∈range 54,C i a*G (bw a) (vec (bc a)) x
def dp (i) (k:Fin 3) (x:Space) := ∑ a∈range 54,C i a*G (bw a) (vec (bc a)) x*(-2/bw a*(x k-bc a k))
@[fun_prop] lemma phs (i) : ContDiff ℝ (⊤:ℕ∞) (ph i) := by unfold ph G;simp only [ns];/-> ⊢ ContDiff ℝ ↑⊤ fun x => ∑ x_1 ∈ range 54, C i x_1 * (rexp ((-∑ x_2, (x - vec (bc x_1)).ofLp x_2 ^ 2) / bw x_1) / √(π * bw x_1) ^ 3) -/ fun_prop
lemma phd (i k x) : HasDerivAt (fun t:ℝ=>ph i (x+t • EuclideanSpace.single k 1)) (dp i k x) 0 := by
 refine HasDerivAt.fun_sum fun a _=>?_
 --> a : ℕ;  x✝ : a ∈ range 54
 --> ⊢ HasDerivAt (fun t => C i a * G (bw a) (vec (bc a)) (x + t • EuclideanSpace.single k 1)) (C i a * G (bw a) (vec (bc a)) x * (-2 / bw a * (x.ofLp k - bc a ↑k))) 0
 have e (t:ℝ) (A:Space) : ‖x+t • EuclideanSpace.single k 1-A‖^2=‖x-A‖^2+t*(t+2*(x k-A k)) := by
  fin_cases k <;> simp [ns,Fin.sum_univ_three] <;> ring
 simp only [G,e]
 --> ⊢ HasDerivAt (fun t => C i a * (rexp (-(‖x - vec (bc a)‖ ^ 2 + t * (t + 2 * (x.ofLp k - (vec (bc a)).ofLp k))) / bw a) / √(π * bw a) ^ 3)) (C i a * (rexp (-‖x - vec (bc a)‖ ^ 2 / bw a) / √(π * bw a) ^ 3) * (-2 / bw a * (x.ofLp k - bc a ↑k))) 0
 refine (((((((hasDerivAt_id' (0:ℝ)).fun_mul ((hasDerivAt_id' (0:ℝ)).add_const _)).const_add _).fun_neg.div_const _).exp).div_const _).const_mul _).congr_deriv ?_
 --> ⊢ C i a * (rexp (-(‖x - vec (bc a)‖ ^ 2 + 0 * (0 + …)) / bw a) * (-(1 * (0 + 2 * (x.ofLp k - (vec (bc a)).ofLp k)) + 0 * 1) / bw a) / √(π * bw a) ^ 3) = … * (-2 / bw a * (x.ofLp k - bc a ↑k))
 simp only [veck,zero_mul,add_zero];/-> ⊢ C i a * (rexp (-‖x - vec (bc a)‖ ^ 2 / bw a) * (-(1 * (0 + 2 * (x.ofLp k - bc a ↑k))) / bw a) / √(π * bw a) ^ 3) = … -/ ring
lemma pp (F:Facts) {p} (h:p∈range 2916) : 0<pw p ∧ ∀ i j x,C i (p/54)*G (bw (p/54)) (vec (bc (p/54))) x*(C j (p%54)*G (bw (p%54)) (vec (bc (p%54))) x)=co i j p*G (pw p) (vec (pc p)) x := by
 rw [mem_range] at h
 --> h : p < 2916
 have a := F.1 (p/54) (by omega)
 --> a : 0 < bw (p / 54)
 have b := F.1 (p%54) (by omega)
 --> b : 0 < bw (p % 54)
 refine ⟨by unfold pw;positivity,fun i j x=>?_⟩
 --> i j : ℕ;  x : Space
 rw [mul_mul_mul_comm,GG a b,co,Se,←mul_assoc,pw];congr 2
 --> ⊢ cen (bw (p / 54)) (bw (p % 54)) (vec (bc (p / 54))) (vec (bc (p % 54))) = vec (pc p)
 ext k;simp [cen,veck,pc];/-> k : Fin 3  ⊢ (bw (p / 54) + bw (p % 54))⁻¹ * (bw (p % 54) * bc (p / 54) ↑k) + (bw (p / 54) + bw (p % 54))⁻¹ * (bw (p / 54) * bc (p % 54) ↑k) = (bw (p % 54) * bc (p / 54) ↑k + bw (p / 54) * bc (p % 54) ↑k) / (bw (p / 54) + bw (p % 54)) -/ ring
lemma php (F:Facts) (i j x) : ph i x*ph j x=∑ p∈range 2916,co i j p*G (pw p) (vec (pc p)) x := by
 rw [ph,ph,sum_mul_sum,fla];/-> ⊢ ∑ p ∈ range 2916, C i (p / 54) * G (bw (p / 54)) (vec (bc (p / 54))) x * (C j (p % 54) * G (bw (p % 54)) (vec (bc (p % 54))) x) = … -/ exact sum_congr rfl fun p h=>(pp F h).2 i j x
lemma iS (F:Facts) (i j) : HI volume (fun x=>ph i x*ph j x) (ip (C i) (C j)) :=
 (HI.sum _ fun p h=>(G1 (pp F h).1 (vec (pc p))).mul (co i j p)).cg (fun x=>(php F i j x).symm) (by rw [ip,fla];/-> ⊢ ∑ i_1 ∈ range 2916, co i j i_1 * 1 = ∑ p ∈ range 2916, C i (p / 54) * C j (p % 54) * S (p / 54) (p % 54) -/ simp only [co,mul_one])
lemma iV (F:Facts) (i j a) : ∃ v,HI volume (fun x=>ph i x*ph j x*(1/‖x-Y a‖)) v ∧ (i=j → v=VV i a) :=
 ⟨_,(HI.sum _ fun p h=>(Gn (pp F h).1 (vec (pc p)) (Y a)).mul (co i j p)).cg (fun x=>by rw [php F,sum_mul];simp only [mul_assoc]) rfl,by rintro rfl;/-> ⊢ ∑ i_1 ∈ range 2916, co i i i_1 * K (pw i_1) (vec (pc i_1)) (Y a) = VV i a -/ simp only [VV,vd,K]⟩
lemma iT (F:Facts) (i j k) : ∃ v,HI volume (fun x=>dp i k x*dp j k x) v ∧ (i=j → v=TT i k) := by
 refine ⟨_,(HI.sum _ fun p h=>(mom3 (pp F h).1 (vec (pc p)) k 1 (2*pc p k-bc (p/54) k-bc (p%54) k) (bc (p/54) k*bc (p%54) k-pc p k^2)).mul (co i j p*(4/bw (p/54)/bw (p%54)))).cg (fun x=>?_) rfl,?_⟩
 --> x : Space
 --> ⊢ ∑ i_1 ∈ range 2916, co i j i_1 * (4 / bw (i_1 / 54) / bw (i_1 % 54)) * (G (pw i_1) (vec (pc i_1)) x * (1 * (x.ofLp k - (vec (pc i_1)).ofLp k) ^ 2 + (2 * pc i_1 ↑k - bc (i_1 / 54) ↑k - bc (i_1 % 54) ↑k) * x.ofLp k + (bc (i_1 / 54) ↑k * bc (i_1 % 54) ↑k - pc i_1 ↑k ^ 2))) = dp i k x * dp j k x
 · rw [dp,dp,sum_mul_sum,fla];refine sum_congr rfl fun p h=>?_
   --> p : ℕ;  h : p ∈ range 2916  ⊢ (long)
   symm;rw [mul_mul_mul_comm,(pp F h).2,veck];/-> ⊢ co i j p * G (pw p) (vec (pc p)) x * (-2 / bw (p / 54) * (x.ofLp k - bc (p / 54) ↑k) * (-2 / bw (p % 54) * (x.ofLp k - bc (p % 54) ↑k))) = co i j p * (4 / bw (p / 54) / bw (p % 54)) * (G (pw p) (vec (pc p)) x * (1 * (x.ofLp k - pc p ↑k) ^ 2 + (2 * pc p ↑k - bc (p / 54) ↑k - bc (p % 54) ↑k) * x.ofLp k + (bc (p / 54) ↑k * bc (p % 54) ↑k - pc p ↑k ^ 2))) -/ ring
 --> ⊢ i = j → ∑ i_1 ∈ range 2916, co i j i_1 * (4 / bw (i_1 / 54) / bw (i_1 % 54)) * (1 * (pw i_1 / 2) + (2 * pc i_1 ↑k - bc (i_1 / 54) ↑k - bc (i_1 % 54) ↑k) * (vec (pc i_1)).ofLp k + (bc (i_1 / 54) ↑k * bc (i_1 % 54) ↑k - pc i_1 ↑k ^ 2)) = TT i ↑k
 · rintro rfl;unfold TT;/-> ⊢ ∑ i_1 ∈ range 2916, co i i i_1 * (4 / bw (i_1 / 54) / bw (i_1 % 54)) * … = ∑ p ∈ range 2916, co i i p * (4 / bw (p / 54) / bw (p % 54)) * (pw p / 2 + (pc p ↑k - bc (p / 54) ↑k) * (pc p ↑k - bc (p % 54) ↑k)) -/ exact sum_congr rfl fun p _=>by rw [veck];/-> p : ℕ;  x✝ : p ∈ range 2916  ⊢ … * (1 * (pw p / 2) + (2 * pc p ↑k - bc (p / 54) ↑k - bc (p % 54) ↑k) * pc p ↑k + (bc (p / 54) ↑k * bc (p % 54) ↑k - pc p ↑k ^ 2)) = co i i p * (4 / bw (p / 54) / bw (p % 54)) * … -/ ring
lemma iE (F:Facts) (i j k l) : HI volume (fun z:Space×Space=>ph i z.1*ph j z.1*(ph k z.2*ph l z.2*(1/‖z.2-z.1‖))) (ER i j k l) := by
 refine (HI.sum _ fun p h=>(HI.sum _ fun q g=>(Ge (pp F h).1 (pp F g).1 (vec (pc p)) (vec (pc q))).mul (co k l q)).mul (co i j p)).cg (fun x=>?_) (by simp only [ER,KT,vd,K])
 --> x : Space × Space
 --> ⊢ ∑ i_1 ∈ range 2916, co i j i_1 * ∑ i ∈ range 2916, co k l i * (G (pw i_1) (vec (pc i_1)) x.1 * (G (pw i) (vec (pc i)) x.2 * (1 / ‖x.2 - x.1‖))) = ph i x.1 * ph j x.1 * (ph k x.2 * ph l x.2 * (1 / ‖x.2 - x.1‖))
 rw [php F,php F,sum_mul];simp only [sum_mul];simp only [mul_sum]
 --> ⊢ ∑ x_1 ∈ range 2916, ∑ i_1 ∈ range 2916, co i j x_1 * (co k l i_1 * (G (pw x_1) (vec (pc x_1)) x.1 * (G (pw i_1) (vec (pc i_1)) x.2 * (1 / ‖x.2 - x.1‖)))) = ∑ x_1 ∈ range 2916, ∑ i_1 ∈ range 2916, co i j x_1 * G (pw x_1) (vec (pc x_1)) x.1 * (co k l i_1 * G (pw i_1) (vec (pc i_1)) x.2 * (1 / ‖x.2 - x.1‖))
 exact sum_congr rfl fun a _=>sum_congr rfl fun b _=>by ring
abbrev Pe := Equiv.Perm (Fin 14)
lemma exH : ∃ H:Finset Pe,∀ s,s∈H ↔ ∀ k,(s k).val<7 ↔ k.val<7 := (Set.toFinite {s:Pe|∀ k,(s k).val<7 ↔ k.val<7}).exists_finset
def H := exH.choose
lemma mH {s} : s∈H ↔ ∀ k,(s k).val<7 ↔ k.val<7 := exH.choose_spec s
def sn (s:Pe) : ℝ := ((Equiv.Perm.sign s:ℤ):ℝ)
lemma sn2 (s) : sn s*sn s=1 := by unfold sn;rcases Int.units_eq_one_or (Equiv.Perm.sign s) with h|h <;> simp [h]
lemma sns (s) {i j} (n:i≠j) : sn (s*Equiv.swap i j)= -sn s := by simp [sn,n]
lemma Hs {s} (h:s∈H) (i j) : s*Equiv.swap i j∈H ↔ (i.val<7 ↔ j.val<7) := by
 simp only [mH,Equiv.Perm.mul_apply,mH.1 h]
 exact ⟨fun h=>by simpa using h j,fun h k=>by grind⟩
def o (s:Pe) (k) := (s k).val%7
lemma oi {s t k} (a:s∈H) (b:t∈H) (h:o s k=o t k) : s k=t k := by
 have:=mH.1 a k;have:=mH.1 b k;unfold o at h;/-> h : ↑(s k) % 7 = ↑(t k) % 7;  this✝ : ↑(s k) < 7 ↔ ↑k < 7;  this : ↑(t k) < 7 ↔ ↑k < 7 -/ omega
lemma p2 {s t:Pe} {i j} (h:∀ k,k≠i → k≠j → s k=t k) : t=s ∨ t=s*Equiv.swap i j := …  -- left out, as it's much like another proof
lemma iO (F:Facts) (s t k) : HI volume (fun x=>ph (o s k) x*ph (o t k) x) (if o s k=o t k then 1 else 0) := by
 rw [←orth F (by unfold o;omega) (by unfold o;omega)];/-> ⊢ HI volume (fun x => ph (o s k) x * ph (o t k) x) (ip (C (o s k)) (C (o t k))) -/ exact iS F _ _
def Ps (x:Cf) := ∑ s∈H,sn s*∏ k,ph (o s k) (x k)
def Pg (g:ℕ → Space → ℝ) (i) (x:Cf) := ∑ s∈H,sn s*(g (o s i) (x i)*∏ k∈univ.erase i,ph (o s k) (x k))
lemma Pe1 (i x) : Ps x=Pg ph i x := sum_congr rfl fun s _=>by rw [←mul_prod_erase _ _ (mem_univ i)]
lemma Pss : ContDiff ℝ (⊤:ℕ∞) Ps := by unfold Ps;fun_prop
lemma Pd (i k x) : fderiv ℝ Ps x (dir i k)=Pg (dp · k) i x := by
 refine HasDerivAt.unique ((Pss.differentiable (by simp) x).hasFDerivAt.hasLineDerivAt (dir i k)) ?_
 --> ⊢ HasDerivAt (fun t => Ps (x + t • dir i k)) (Pg (fun x => dp x k) i x) 0
 simp only [Pe1 i,Pg]
 --> ⊢ HasDerivAt (fun t => ∑ s ∈ H, sn s * (ph (o s i) ((x + t • dir i k) i) * ∏ k_1 ∈ univ.erase i, ph (o s k_1) ((x + t • dir i k) k_1))) (∑ x_1 ∈ H, sn x_1 * (dp (o x_1 i) k (x i) * ∏ k ∈ univ.erase i, ph (o x_1 k) (x k))) 0
 refine .fun_sum fun s _=>.const_mul _ (((phd (o s i) k (x i)).mul_const _).congr_of_eventuallyEq (.of_forall fun t=>?_))
 --> s : Pe;  x✝ : s ∈ H;  t : ℝ
 --> ⊢ (fun t => ph (o s i) ((x + t • dir i k) i) * …) t = (fun y => ph (o s i) (x i + y • EuclideanSpace.single k 1) * ∏ k ∈ univ.erase i, ph (o s k) (x k)) t
 exact congrArg₂ _ (by simp) (prod_congr rfl fun j m=>by simp [ne_of_mem_erase m])
lemma Pa : Pauli 7 Ps := by
 intro i j n h x
 --> i j : Fin 14;  n : i ≠ j;  h : ↑i < 7 ↔ ↑j < 7;  x : Fin 14 → Space
 --> ⊢ Ps (x ∘ ⇑(Equiv.swap i j)) = -Ps x
 rw [Ps,Ps,←sum_neg_distrib]
 --> ⊢ ∑ s ∈ H, sn s * ∏ k, ph (o s k) ((x ∘ ⇑(Equiv.swap i j)) k) = ∑ x_1 ∈ H, -(sn x_1 * ∏ k, ph (o x_1 k) (x k))
 refine sum_equiv (Equiv.mulRight (Equiv.swap i j)) (fun s=>⟨fun m=>(Hs m i j).2 h,fun m=>by simpa using (Hs m i j).2 h⟩) fun s _=>?_
 --> s : Pe;  x✝ : s ∈ H
 --> ⊢ … = -(sn ((Equiv.mulRight (Equiv.swap i j)) s) * ∏ k, ph (o ((Equiv.mulRight (Equiv.swap i j)) s) k) (x k))
 rw [←Equiv.prod_comp (Equiv.swap i j)];/-> ⊢ sn s * ∏ i_1, ph (o s ((Equiv.swap i j) i_1)) ((x ∘ ⇑(Equiv.swap i j)) ((Equiv.swap i j) i_1)) = … -/ simp [sns _ n,o]
lemma sc1 (F:Facts) (g:ℕ → Space → ℝ) (w:Space → ℝ) (d:ℕ → ℝ) (h:∀ a b,∃ v,HI volume (fun x=>g a x*g b x*w x) v ∧ (a=b → v=d a)) (i) : HI volume (fun x=>w (x i)*Pg g i x^2) (∑ s∈H,d (o s i)) := by
 choose v h e using h
 --> v : ℕ → ℕ → ℝ;  h : ∀ (a b : ℕ), HI volume (fun x => g a x * g b x * w x) (v a b)
 --> e : ∀ (a b : ℕ), a = b → v a b = d a
 refine (HI.sum H fun s _=>HI.sum H fun t _=>(one (iO F s t) i (h (o s i) (o t i))).mul (sn s*sn t)).cg (fun x=>?_) (sum_congr rfl fun s m=>?_)
 --> x : Cf
 --> ⊢ ∑ i_1 ∈ H, ∑ i_2 ∈ H, sn i_1 * sn i_2 * (g (o i_1 i) (x i) * g (o i_2 i) (x i) * w (x i) * ∏ k ∈ univ.erase i, ph (o i_1 k) (x k) * ph (o i_2 k) (x k)) = w (x i) * Pg g i x ^ 2
 · rw [sq,Pg,sum_mul_sum];simp only [mul_sum,prod_mul_distrib]
   --> ⊢ ∑ x_1 ∈ H, ∑ x_2 ∈ H, sn x_1 * sn x_2 * (g (o x_1 i) (x i) * g (o x_2 i) (x i) * w (x i) * ((∏ x_3 ∈ univ.erase i, ph (o x_1 x_3) (x x_3)) * ∏ x_3 ∈ univ.erase i, ph (o x_2 x_3) (x x_3))) = ∑ x_1 ∈ H, ∑ i_1 ∈ H, w (x i) * (sn x_1 * (g (o x_1 i) (x i) * ∏ k ∈ univ.erase i, ph (o x_1 k) (x k)) * (sn i_1 * (g (o i_1 i) (x i) * ∏ k ∈ univ.erase i, ph (o i_1 k) (x k))))
   exact sum_congr rfl fun a _=>sum_congr rfl fun b _=>by ring
 --> s : Pe;  m : s ∈ H
 --> ⊢ ∑ i_1 ∈ H, sn s * sn i_1 * (v (o s i) (o i_1 i) * ∏ k ∈ univ.erase i, if o s k = o i_1 k then 1 else 0) = d (o s i)
 rw [sum_eq_single_of_mem s m]
 --> ⊢ sn s * sn s * (v (o s i) (o s i) * ∏ k ∈ univ.erase i, if o s k = o s k then 1 else 0) = d (o s i)
 · simp [sn2,e]
 --> ⊢ ∀ b ∈ H, b ≠ s → sn s * sn b * (v (o s i) (o b i) * ∏ k ∈ univ.erase i, if o s k = o b k then 1 else 0) = 0
 intro t l n
 --> t : Pe;  l : t ∈ H;  n : t ≠ s
 --> ⊢ sn s * sn t * (v (o s i) (o t i) * ∏ k ∈ univ.erase i, if o s k = o t k then 1 else 0) = 0
 obtain ⟨k,a,b⟩ : ∃ k,k≠i ∧ o s k≠o t k := by
  by_contra! c
  --> c : ∀ (k : Fin 14), k ≠ i → o s k = o t k  ⊢ False
  rcases p2 (i:=i) (j:=i) (fun k a _=>oi m l (c k a)) with z|z
  --> z : t = s
  · exact n z
  --> z : t = s * Equiv.swap i i
  · rw [Equiv.swap_self] at z;/-> z : t = s * Equiv.refl (Fin 14) -/ exact n z
 rw [prod_eq_zero (i:=k) (by simpa) (if_neg b)];/-> ⊢ sn s * sn t * (v (o s i) (o t i) * 0) = 0 -/ simp
def ee (a b:Fin 14) := ER (a.val%7) (a.val%7) (b.val%7) (b.val%7)-if (a.val<7 ↔ b.val<7) then ER (a.val%7) (b.val%7) (b.val%7) (a.val%7) else 0
lemma sc2 (F:Facts) (i j) : HI volume (fun x=>1/‖x i-x j‖*Ps x^2) (∑ s∈H,ee (s i) (s j)) := by
 by_cases n:j=i
 --> n : j = i
 · simp [n,ee,HI]
 --> n : ¬j = i
 refine (HI.sum H fun s _=>HI.sum H fun t _=>(two (iO F s t) n (iE F _ _ _ _)).mul (sn s*sn t)).cg (fun x=>?_) (sum_congr rfl fun s m=>?_)
 --> x : Cf
 --> ⊢ ∑ i_1 ∈ H, ∑ i_2 ∈ H, sn i_1 * sn i_2 * (1 / ‖x i - x j‖ * ∏ k, ph (o i_1 k) (x k) * ph (o i_2 k) (x k)) = 1 / ‖x i - x j‖ * Ps x ^ 2
 · rw [sq,Ps,sum_mul_sum];simp only [mul_sum,prod_mul_distrib]
   --> ⊢ ∑ x_1 ∈ H, ∑ x_2 ∈ H, sn x_1 * sn x_2 * (1 / ‖x i - x j‖ * ((∏ x_3, ph (o x_1 x_3) (x x_3)) * ∏ x_3, ph (o x_2 x_3) (x x_3))) = ∑ x_1 ∈ H, ∑ i_1 ∈ H, 1 / ‖x i - x j‖ * ((sn x_1 * ∏ k, ph (o x_1 k) (x k)) * (sn i_1 * ∏ k, ph (o i_1 k) (x k)))
   exact sum_congr rfl fun a _=>sum_congr rfl fun b _=>by ring
 --> s : Pe;  m : s ∈ H
 --> ⊢ ∑ i_1 ∈ H, sn s * sn i_1 * (ER (o s i) (o i_1 i) (o s j) (o i_1 j) * ∏ k, if k = i ∨ k = j then 1 else if o s k = o i_1 k then 1 else 0) = ee (s i) (s j)
 have N : s*Equiv.swap i j≠s := by simp [Ne.symm n]
 trans ∑ t∈H,((if t=s then ER (o s i) (o s i) (o s j) (o s j) else 0)-if t=s*Equiv.swap i j then ER (o s i) (o s j) (o s j) (o s i) else 0)
 --> ⊢ … = ∑ t ∈ H, ((if t = s then ER (o s i) (o s i) (o s j) (o s j) else 0) - if t = s * Equiv.swap i j then ER (o s i) (o s j) (o s j) (o s i) else 0)
 · refine sum_congr rfl fun t l=>?_
   --> t : Pe;  l : t ∈ H
   --> ⊢ sn s * sn t * (ER (o s i) (o t i) (o s j) (o t j) * ∏ k, if k = i ∨ k = j then 1 else if o s k = o t k then 1 else 0) = … - …
   by_cases a:t=s
   --> a : t = s
   · rw [a,if_neg N.symm];/-> ⊢ sn s * sn s * (ER (o s i) (o s i) (o s j) (o s j) * ∏ k, if k = i ∨ k = j then 1 else if o s k = o s k then 1 else 0) = (if s = s then ER (o s i) (o s i) (o s j) (o s j) else 0) - 0 -/ simp [sn2]
   --> a : ¬t = s
   by_cases b:t=s*Equiv.swap i j
   --> b : t = s * Equiv.swap i j
   · rw [if_neg a,if_pos b,b,prod_eq_one]
     --> ⊢ sn s * sn (s * Equiv.swap i j) * (ER (o s i) (o (s * Equiv.swap i j) i) (o s j) (o (s * Equiv.swap i j) j) * 1) = 0 - ER (o s i) (o s j) (o s j) (o s i)
     · simp [sns _ (Ne.symm n),sn2,o]
     --> ⊢ ∀ x ∈ univ, (if x = i ∨ x = j then 1 else if o s x = o (s * Equiv.swap i j) x then 1 else 0) = 1
     · intro k _;by_cases c:k=i∨k=j
       --> k : Fin 14;  a✝ : k ∈ univ;  c : k = i ∨ k = j
       --> ⊢ (if k = i ∨ k = j then 1 else if o s k = o (s * Equiv.swap i j) k then 1 else 0) = 1
       · exact if_pos c
       --> k : Fin 14;  a✝ : k ∈ univ;  c : ¬(k = i ∨ k = j)
       --> ⊢ (if k = i ∨ k = j then 1 else if o s k = o (s * Equiv.swap i j) k then 1 else 0) = 1
       · rw [not_or] at c;/-> c : ¬k = i ∧ ¬k = j -/ simp [o,Equiv.swap_apply_of_ne_of_ne c.1 c.2]
   --> b : ¬t = s * Equiv.swap i j
   obtain ⟨k,c,d,e⟩ : ∃ k,k≠i ∧ k≠j ∧ o s k≠o t k := by
    by_contra! c;/-> c : ∀ (k : Fin 14), k ≠ i → k ≠ j → o s k = o t k  ⊢ False -/ exact (p2 fun k a b=>oi m l (c k a b)).elim a b
   rw [prod_eq_zero (mem_univ k) (by simp [c,d,e])];/-> ⊢ sn s * sn t * (ER (o s i) (o t i) (o s j) (o t j) * 0) = … -/ simp [a,b]
 --> ⊢ ∑ t ∈ H, ((if t = s then ER (o s i) (o s i) (o s j) (o s j) else 0) - if t = s * Equiv.swap i j then ER (o s i) (o s j) (o s j) (o s i) else 0) = ee (s i) (s j)
 · simp only [sum_sub_distrib,sum_ite_eq',m,Hs m,ee,mH.1 m,o,if_true]
lemma av (d:Fin 14 → ℝ) : ∑ i,∑ s∈H,d (s i)=H.card*∑ i,d i := by rw [sum_comm];/-> ⊢ ∑ y ∈ H, ∑ x, d (y x) = ↑(#H) * ∑ i, d i -/ simp only [Equiv.sum_comp,sum_const,nsmul_eq_mul]
lemma av1 (d:ℕ → ℝ) : ∑ i,∑ s∈H,d (o s i)=H.card*(2*∑ i∈range 7,d i) := by
 refine (av fun a=>d (a.val%7)).trans (congrArg _ ?_)
 --> ⊢ ∑ i, d (↑i % 7) = 2 * ∑ i ∈ range 7, d i
 simp [Fin.sum_univ_succ,sum_range_succ];/-> ⊢ d 0 + (d 1 + (d 2 + (d 3 + (d 4 + (d 5 + (d 6 + (d 0 + (d 1 + (d 2 + (d 3 + (d 4 + (d 5 + d 6)))))))))))) = 2 * (d 0 + d 1 + d 2 + d 3 + d 4 + d 5 + d 6) -/ ring
lemma av2 : ∑ i,∑ j,∑ s∈H,ee (s i) (s j)=H.card*(2*∑ i∈range 7,∑ j∈range 7,E2 i j) := by
 simp only [sum_comm (t:=H),Equiv.sum_comp];rw [sum_comm,av fun a=>∑ b,ee a b];refine congrArg _ ?_
 --> ⊢ ∑ i, ∑ b, ee i b = 2 * ∑ i ∈ range 7, ∑ j ∈ range 7, E2 i j
 simp only [Fin.sum_univ_succ,Fin.sum_univ_zero];simp [sum_range_succ,ee,E2];ring
lemma scale {b n} (hb:∀ f,Mo.IsState f → b≤Mo.energy f) {f:Cf → ℝ} (c:ContDiff ℝ (⊤:ℕ∞) f) (s:HasCompactSupport f) (a:Pauli 7 f) (e:∫ x,f x^2=n) (p:0<n) : b≤Mo.energy f/n := by
 have q : (√n)⁻¹^2=n⁻¹ := by simp [p.le]
 refine (hb (fun x=>(√n)⁻¹*f x) ⟨by fun_prop,s.mul_left,fun i j n h x=>by simp [a i j n h x],by simp only [mul_pow,q,integral_const_mul,e];field_simp⟩).trans_eq ?_
 --> ⊢ (Mo.energy fun x => (√n)⁻¹ * f x) = Mo.energy f / n
 rw [div_eq_inv_mul];unfold Particles.energy;rw [←integral_const_mul];congr 1;ext x
 --> x : Fin 14 → Space
 --> ⊢ kinetic Mo.mass (fun x => (√n)⁻¹ * f x) x + Mo.potential x * (fun x => (√n)⁻¹ * f x) x ^ 2 = n⁻¹ * (kinetic Mo.mass f x + Mo.potential x * f x ^ 2)
 simp only [kin,fderiv_const_mul (c.differentiable (by simp) x),ContinuousLinearMap.smul_apply,smul_eq_mul,mul_pow,q,mul_div_assoc,←mul_sum];/-> ⊢ n⁻¹ * ∑ i, ∑ i_1, (fderiv ℝ f x) (dir i i_1) ^ 2 / 2 + Mo.potential x * (n⁻¹ * f x ^ 2) = n⁻¹ * (∑ i, ∑ k, (fderiv ℝ f x) (dir i k) ^ 2 / 2 + Mo.potential x * f x ^ 2) -/ ring
lemma cut {b n v} {t:Fin 14 → Fin 3 → ℝ} (hb:∀ f,Mo.IsState f → b≤Mo.energy f) {f:Cf → ℝ} (c:ContDiff ℝ (⊤:ℕ∞) f) (a:Pauli 7 f) (N:HI volume (fun x=>f x^2) n) (p:0<n) (V:HI volume (fun x=>Mo.potential x*f x^2) v) (T:∀ i k,HI volume (fun x=>fderiv ℝ f x (dir i k)^2) (t i k)) : b≤(1/2*(∑ i,∑ k,t i k)+v)/n := by
 obtain ⟨u,uc,us,u0,ub,ua⟩ : ∃ u:Cf → ℝ,ContDiff ℝ (⊤:ℕ∞) u ∧ HasCompactSupport u ∧ u 0=1 ∧ (∀ x,u x^2≤1) ∧ ∀ (s:Pe) x,u (x∘s)=u x := by
  let B : ContDiffBump (0:Space) := ⟨1,2,one_pos,one_lt_two⟩
  refine ⟨fun x=>∏ i,B (x i),contDiff_prod fun i _=>B.contDiff.comp (by fun_prop),?_,prod_eq_one fun _ _=>B.one_of_mem_closedBall (by simp [B]),fun x=>pow_le_one₀ (prod_nonneg fun _ _=>B.nonneg) (prod_le_one (fun _ _=>B.nonneg) fun _ _=>B.le_one),fun s x=>Equiv.prod_comp s fun i=>B (x i)⟩
  --> ⊢ HasCompactSupport fun x => ∏ i, ↑B (x i)
  refine .intro (isCompact_univ_pi fun _=>B.hasCompactSupport) fun x h=>?_
  --> x : Cf;  h : x ∉ Set.univ.pi fun x => tsupport ↑B  ⊢ ∏ i, ↑B (x i) = 0
  simp only [Set.mem_univ_pi,not_forall] at h
  --> h : ∃ x_1, x x_1 ∉ tsupport ↑B
  obtain ⟨i,h⟩:=h;/-> i : Fin 14;  h : x i ∉ tsupport ↑B -/ exact prod_eq_zero (mem_univ i) (image_eq_zero_of_notMem_tsupport h)
 have du:=uc.continuous_fderiv (by simp)
 --> du : Continuous (fderiv ℝ u)
 have df:=c.continuous_fderiv (by simp)
 --> df : Continuous (fderiv ℝ f)
 have cu:=uc.continuous
 --> cu : Continuous u
 have cf:=c.continuous
 --> cf : Continuous f
 choose M m using fun i k=>((du.clm_apply (continuous_const (y:=dir i k))).pow 2).bounded_above_of_compact_support (cs2 (us.fderiv_apply ℝ (dir i k)))
 --> M : Fin 14 → Fin 3 → ℝ
 --> m : ∀ (i : Fin 14) (k : Fin 3) (x : Cf), ‖((fun x => (fderiv ℝ u x) (dir i k)) ^ 2) x‖ ≤ M i k
 let g (e:ℝ) (x:Cf) := u (e • x)*f x
 have D (e x d) : fderiv ℝ (g e) x d=u (e • x)*fderiv ℝ f x d+e*fderiv ℝ u (e • x) d*f x := by
  have : HasFDerivAt (g e) _ x := ((uc.differentiable (by simp) _).hasFDerivAt.comp x ((hasFDerivAt_id x).const_smul e)).mul (c.differentiable (by simp) x).hasFDerivAt
  --> this : HasFDerivAt (g e) ((u ∘ (e • id)) x • fderiv ℝ f x + f x • fderiv ℝ u ((e • id) x) ∘SL (e • ContinuousLinearMap.id ℝ Cf)) x
  rw [this.fderiv];simp;/-> ⊢ f x * (e * (fderiv ℝ u (e • x)) d) = e * (fderiv ℝ u (e • x)) d * f x -/ ring
 have W (y) (z:ℝ) : ‖u y^2*z‖≤‖z‖ := by rw [norm_mul,norm_of_nonneg (sq_nonneg _)];/-> ⊢ u y ^ 2 * ‖z‖ ≤ ‖z‖ -/ exact mul_le_of_le_one_left (norm_nonneg _) (ub _)
 have A : ContinuousAt (fun e=>∫ x,g e x^2) 0 := continuousAt_of_dominated (.of_forall fun e=>Continuous.aestronglyMeasurable (by fun_prop)) (.of_forall fun e=>.of_forall fun x=>by simp only [g,mul_pow];apply W) N.1.norm (.of_forall fun x=>by fun_prop)
 have Q (e x) : Mo.potential x*g e x^2=u (e • x)^2*(Mo.potential x*f x^2) := by simp only [g];/-> ⊢ Mo.potential x * (u (e • x) * f x) ^ 2 = u (e • x) ^ 2 * (Mo.potential x * f x ^ 2) -/ ring
 have B : ContinuousAt (fun e=>Mo.energy (g e)) 0 := by
  simp only [Particles.energy,kin,D,Q]
  --> ⊢ ContinuousAt (fun e => ∫ (x : Fin 14 → Space), ∑ x_1, ∑ x_2, (u (e • x) * (fderiv ℝ f x) (dir x_1 x_2) + e * (fderiv ℝ u (e • x)) (dir x_1 x_2) * f x) ^ 2 / 2 + u (e • x) ^ 2 * (Mo.potential x * f x ^ 2)) 0
  refine continuousAt_of_dominated (.of_forall fun e=>.add (Continuous.aestronglyMeasurable (by fun_prop)) (.mul (Continuous.aestronglyMeasurable (by fun_prop)) V.1.1)) ?_ ((HI.sum univ fun i _=>HI.sum univ fun k _=>(T i k).add (N.mul (M i k))).1.add V.1.norm) (.of_forall fun x=>Continuous.continuousAt (by fun_prop))
  --> ⊢ ∀ᶠ (x : ℝ) in 𝓝 0, ∀ᵐ (a : Fin 14 → Space), ‖∑ x_1, ∑ x_2, (u (x • a) * (fderiv ℝ f a) (dir x_1 x_2) + x * (fderiv ℝ u (x • a)) (dir x_1 x_2) * f a) ^ 2 / 2 + u (x • a) ^ 2 * (Mo.potential a * f a ^ 2)‖ ≤ ((fun x => ∑ i, ∑ i_1, ((fderiv ℝ f x) (dir i i_1) ^ 2 + M i i_1 * f x ^ 2)) + fun a => ‖Mo.potential a * f a ^ 2‖) a
  filter_upwards [Ioo_mem_nhds (neg_one_lt_zero (R:=ℝ)) one_pos] with e he
  --> e : ℝ;  he : e ∈ Set.Ioo (-1) 1
  --> ⊢ ∀ᵐ (a : Fin 14 → Space), ‖∑ x, ∑ x_1, (u (e • a) * (fderiv ℝ f a) (dir x x_1) + e * (fderiv ℝ u (e • a)) (dir x x_1) * f a) ^ 2 / 2 + u (e • a) ^ 2 * (Mo.potential a * f a ^ 2)‖ ≤ …
  refine .of_forall fun x=>norm_add_le_of_le (norm_sum_le_of_le _ fun i _=>norm_sum_le_of_le _ fun k _=>?_) (W _ _)
  --> x : Fin 14 → Space;  i : Fin 14;  x✝¹ : i ∈ univ;  k : Fin 3;  x✝ : k ∈ univ
  --> ⊢ ‖(u (e • x) * (fderiv ℝ f x) (dir i k) + e * (fderiv ℝ u (e • x)) (dir i k) * f x) ^ 2 / 2‖ ≤ (fderiv ℝ f x) (dir i k) ^ 2 + M i k * f x ^ 2
  rw [norm_of_nonneg (by positivity)]
  --> ⊢ (u (e • x) * (fderiv ℝ f x) (dir i k) + e * (fderiv ℝ u (e • x)) (dir i k) * f x) ^ 2 / 2 ≤ (fderiv ℝ f x) (dir i k) ^ 2 + M i k * f x ^ 2
  have : e^2*fderiv ℝ u (e • x) (dir i k)^2*f x^2≤1*M i k*f x^2 := by
   gcongr
   --> ⊢ e ^ 2 ≤ 1
   · nlinarith [he.1,he.2]
   --> ⊢ (fderiv ℝ u (e • x)) (dir i k) ^ 2 ≤ M i k
   · exact (le_abs_self _).trans (m i k _)
  nlinarith only [this,mul_le_mul_of_nonneg_right (ub (e • x)) (sq_nonneg (fderiv ℝ f x (dir i k))),sq_nonneg (u (e • x)*fderiv ℝ f x (dir i k)-e*fderiv ℝ u (e • x) (dir i k)*f x)]
 have z : g 0=f := by simp [g,u0]
 have E : Mo.energy f=1/2*(∑ i,∑ k,t i k)+v := ((((HI.sum _ fun i _=>HI.sum _ fun k _=>T i k).mul _).add V).cg (fun x=>by simp only [kin,←sum_div];ring) rfl).2
 simp only [ContinuousAt,z,N.2,E] at A B
 --> A : Tendsto (fun e => ∫ (x : Cf), g e x ^ 2) (𝓝 0) (𝓝 n)
 --> B : Tendsto (fun e => Mo.energy (g e)) (𝓝 0) (𝓝 (1 / 2 * ∑ i, ∑ k, t i k + v))
 refine ge_of_tendsto ((B.div A p.ne').mono_left (nhdsWithin_le_nhds (s:={0}ᶜ))) ?_
 --> ⊢ ∀ᶠ (c : ℝ) in 𝓝[≠] 0, b ≤ ((fun e => Mo.energy (g e)) / fun e => ∫ (x : Cf), g e x ^ 2) c
 filter_upwards [self_mem_nhdsWithin,nhdsWithin_le_nhds (A.eventually (lt_mem_nhds p))] with e h k
 --> e : ℝ;  h : e ∈ {0}ᶜ;  k : 0 < ∫ (x : Cf), g e x ^ 2
 --> ⊢ b ≤ ((fun e => Mo.energy (g e)) / fun e => ∫ (x : Cf), g e x ^ 2) e
 refine scale hb (f:=g e) (by fun_prop) (us.comp_smul h).mul_right (fun i j n h x=>?_) rfl k
 --> N : HI volume (fun x => f x ^ 2) n✝;  p : 0 < n✝
 --> A : Tendsto (fun e => ∫ (x : Cf), g e x ^ 2) (𝓝 0) (𝓝 n✝);  i j : Fin 14;  n : i ≠ j
 --> h : ↑i < 7 ↔ ↑j < 7;  x : Fin 14 → Space  ⊢ g e (x ∘ ⇑(Equiv.swap i j)) = -g e x
 change u ((e • x)∘_)*_=_
 --> ⊢ u ((e • x) ∘ ⇑(Equiv.swap i j)) * f (x ∘ ⇑(Equiv.swap i j)) = -g e x
 rw [ua,a i j n h,mul_neg]
lemma upper (F:Facts) {b} (hb:∀ f,Mo.IsState f → b≤Mo.energy f) : b≤UB := by
 have p : (0:ℝ)<H.card := Nat.cast_pos.2 (card_pos.2 ⟨1,mH.2 (by simp)⟩)
 have N : HI volume (fun x=>Ps x^2) H.card := (sc1 F ph (fun _=>1) (fun a=>ip (C a) (C a)) (fun a b=>⟨ip (C a) (C b),by simpa using iS F a b,by rintro rfl;rfl⟩) 0).cg (fun x=>by simp [Pe1 0]) (by
  --> ⊢ ∑ s ∈ H, ip (C (o s 0)) (C (o s 0)) = ↑(#H)
  have this (s) : o s 0<7 := by unfold o;/-> ⊢ ↑(s 0) % 7 < 7 -/ omega
  simp [orth F (this _) (this _)])
 have V := potI (sc2 F) (fun i a=>(sc1 F ph _ (VV · a) (fun b c=>iV F b c a) i).cg (fun x=>by rw [Pe1 i]) rfl) N
 --> V : HI volume (fun x => Mo.potential x * Ps x ^ 2) (1 / 2 * ∑ i, ∑ j, ∑ s ∈ H, ee (s i) (s j) - ∑ i, ∑ a ∈ range 7, Z a * ∑ s ∈ H, VV (o s i) a + NR * ↑(#H))
 refine (cut hb Pss Pa N p V fun i k=>(sc1 F (dp · k) (fun _=>1) (TT · k) (fun a b=>by simpa only [mul_one] using iT F a b k) i).cg (fun x=>by rw [Pd,one_mul]) rfl).trans_eq ?_
 --> ⊢ (1 / 2 * ∑ i, ∑ k, ∑ s ∈ H, TT (o s i) ↑k + (1 / 2 * ∑ i, ∑ j, ∑ s ∈ H, ee (s i) (s j) - ∑ i, ∑ a ∈ range 7, Z a * ∑ s ∈ H, VV (o s i) a + NR * ↑(#H))) / ↑(#H) = UB
 rw [av2,sum_comm,sum_comm (s:=univ) (t:=range 7),div_eq_iff p.ne']
 --> ⊢ 1 / 2 * ∑ y, ∑ x, ∑ s ∈ H, TT (o s x) ↑y + (1 / 2 * (↑(#H) * (2 * ∑ i ∈ range 7, ∑ j ∈ range 7, E2 i j)) - ∑ y ∈ range 7, ∑ x, Z y * ∑ s ∈ H, VV (o s x) y + NR * ↑(#H)) = UB * ↑(#H)
 simp only [←mul_sum,fun k=>av1 (TT · k),fun k=>av1 (VV · k)]
 --> ⊢ 1 / 2 * (↑(#H) * (2 * ∑ i, ∑ i_1 ∈ range 7, TT i_1 ↑i)) + (… - ∑ x ∈ range 7, Z x * (↑(#H) * (2 * ∑ i ∈ range 7, VV i x)) + NR * ↑(#H)) = UB * ↑(#H)
 simp [UB,E1,Fin.sum_univ_three,sum_range_succ];ring
lemma spe (a n) {u r v} (h:u≤r) (k:r≤v) : |sp a n r-sp a n u|≤ se a n u v := by
 rw [sp,sp,←sum_sub_distrib];refine (abs_sum_le_sum_abs _ _).trans (sum_le_sum fun i _=>?_)
 --> i : ℕ;  x✝ : i ∈ range 10
 --> ⊢ |cc a i * max (R i - r) 0 ^ n - cc a i * max (R i - u) 0 ^ n| ≤ |cc a i| * (max (R i - u) 0 ^ n - max (R i - v) 0 ^ n)
 rw [←mul_sub,abs_mul,abs_sub_comm,abs_of_nonneg (a:=_-_) (sub_nonneg.2 (by gcongr))];/-> ⊢ |cc a i| * (max (R i - u) 0 ^ n - max (R i - r) 0 ^ n) ≤ … -/ gcongr
def gg (a r) := (sp a 2 r-Z a)/r-sp a 1 r-sp a 2 r^2/2+scr a r
lemma scm (F:Facts) {a} (h:a<7) {r v} (p:0≤r) (l:r≤v) : 0≤ scr a v ∧ scr a v≤ scr a r := by
 refine ⟨sum_nonneg ?_,sum_le_sum ?_⟩
 --> ⊢ ∀ i ∈ range 8, 0 ≤ qq (8 * a + i) * KK (par 0 + qw (8 * a + i)) (v ^ 2)
 all_goals
  intro k m;rw [mem_range] at m
  obtain ⟨q,w⟩:=F.2.2.1 (8*a+k) (by omega)
  have s:=F.2.2.2.2.1
  simp only [KK,boys,mul_zero,pow_zero,one_mul,←mul_assoc]
 --> k : ℕ;  m : k < 8;  q : 0 < qq (8 * a + k);  w : 0 < qw (8 * a + k);  s : 0 < par 0
 --> ⊢ 0 ≤ qq (8 * a + k) * (2 / √π / √(par 0 + qw (8 * a + k))) * ∫ (t : ℝ) in 0..1, rexp (-(v ^ 2 / (par 0 + qw (8 * a + k))) * t ^ 2)
 · exact mul_nonneg (by positivity) (intervalIntegral.integral_nonneg zero_le_one fun _ _=>by positivity)
 --> k : ℕ;  m : k < 8;  q : 0 < qq (8 * a + k);  w : 0 < qw (8 * a + k);  s : 0 < par 0
 --> ⊢ qq (8 * a + k) * (2 / √π / √(par 0 + qw (8 * a + k))) * ∫ (t : ℝ) in 0..1, rexp (-(v ^ 2 / (par 0 + qw (8 * a + k))) * t ^ 2) ≤ qq (8 * a + k) * (2 / √π / √(par 0 + qw (8 * a + k))) * ∫ (t : ℝ) in 0..1, rexp (-(r ^ 2 / (par 0 + qw (8 * a + k))) * t ^ 2)
 · refine mul_le_mul_of_nonneg_left (intervalIntegral.integral_mono_on zero_le_one (Continuous.intervalIntegrable (by fun_prop) _ _) (Continuous.intervalIntegrable (by fun_prop) _ _) fun t _=>by gcongr) (by positivity)
def tg (a) (t:ℕ) (r) := if t=0 then gg a r else if t=1 then sp a 2 r else -sp a 2 r
lemma nvl (F:Facts) {a} (h:a<7) (t) {u r v} (p:0<r) (k:u≤r) (l:r≤v) (z:u≤0 → 0<nm a u v) : nv a t u v≤tg a t r := by
 have A:=abs_le.1 (spe a 1 k l)
 --> A : -se a 1 u v ≤ sp a 1 r - sp a 1 u ∧ sp a 1 r - sp a 1 u ≤ se a 1 u v
 have B:=abs_le.1 (spe a 2 k l)
 --> B : -se a 2 u v ≤ sp a 2 r - sp a 2 u ∧ sp a 2 r - sp a 2 u ≤ se a 2 u v
 unfold nv tg;split_ifs
 rotate_left;linarith;/-> h✝¹ : ¬t = 0;  h✝ : ¬t = 1  ⊢ -sp a 2 u - se a 2 u v ≤ -sp a 2 r -/ linarith
 --> h✝ : t = 0  ⊢ gl a u v ≤ gg a r
 have b : sp a 2 r^2≤(|sp a 2 u|+se a 2 u v)^2 := sq_le_sq' (by linarith [neg_abs_le (sp a 2 u)]) (by linarith [le_abs_self (sp a 2 u)])
 have c : (if u<30 then scr a v else 0)≤ scr a r := by split_ifs;/-> h✝ : u < 30  ⊢ scr a v ≤ scr a r -/ exacts [(scm F h p.le l).2,(scm F h p.le le_rfl).1]
 have d : nm a u v/r≤(sp a 2 r-Z a)/r := by unfold nm;gcongr;/-> ⊢ sp a 2 u - se a 2 u v ≤ sp a 2 r -/ linarith
 have e : (if u≤0 then nm a u v/v else min (nm a u v/u) (nm a u v/v))≤nm a u v/r := by
  split_ifs with w
  --> w : u ≤ 0  ⊢ nm a u v / v ≤ nm a u v / r
  · exact div_le_div_of_nonneg_left (z w).le p l
  --> w : ¬u ≤ 0  ⊢ min (nm a u v / u) (nm a u v / v) ≤ nm a u v / r
  rw [not_le] at w
  --> w : 0 < u
  rcases le_total 0 (nm a u v) with q|q
  --> q : 0 ≤ nm a u v
  · exact min_le_of_right_le (by gcongr)
  --> q : nm a u v ≤ 0
  · exact min_le_of_left_le (mul_le_mul_of_nonpos_left (inv_anti₀ w k) q)
 unfold gl gg;/-> ⊢ ((if u ≤ 0 then nm a u v / v else min (nm a u v / u) (nm a u v / v)) - sp a 1 u - se a 1 u v - (|sp a 2 u| + se a 2 u v) ^ 2 / 2 + if u < 30 then scr a v else 0) ≤ (sp a 2 r - Z a) / r - sp a 1 r - sp a 2 r ^ 2 / 2 + scr a r -/ linarith
lemma wp (l) : 0<ww l := by unfold ww hh;/-> ⊢ 0 < 0.87 * (2 ^ l / 16384) -/ positivity
lemma lol (F:Facts) {a} (h:a<7) (t) {r} (p:0<r) (l) : ∀ i:ℕ,i*ww l≤r → r≤(i+5)*ww l → Lo l a t i≤tg a t r := by
 have z (i l:ℕ) (h:i*ww l≤0) : i=0 := by have:=wp l;/-> this : 0 < ww l -/ exact Nat.cast_eq_zero (R:=ℝ) |>.1 (by nlinarith [i.cast_nonneg (α:=ℝ)])
 induction l with
 | zero=>
  --> ⊢ ∀ (i : ℕ), ↑i * ww 0 ≤ r → r ≤ (↑i + 5) * ww 0 → Lo 0 a t i ≤ tg a t r
  intro i b c;rw [Lo,if_pos rfl]
  --> i : ℕ;  b : ↑i * ww 0 ≤ r;  c : r ≤ (↑i + 5) * ww 0
  --> ⊢ nv a t (↑i * ww 0) ((↑i + 5) * ww 0) ≤ tg a t r
  exact nvl F h t p b c fun q=>by simpa [z _ _ q] using F.2.2.2.2.2.2.1 a h
 | succ l ih=>
  --> ih : ∀ (i : ℕ), ↑i * ww l ≤ r → r ≤ (↑i + 5) * ww l → Lo l a t i ≤ tg a t r
  --> ⊢ ∀ (i : ℕ), ↑i * ww (l + 1) ≤ r → r ≤ (↑i + 5) * ww (l + 1) → Lo (l + 1) a t i ≤ tg a t r
  intro i b c;rw [Lo,if_neg (by omega)];split_ifs
  --> i : ℕ;  b : ↑i * ww (l + 1) ≤ r;  c : r ≤ (↑i + 5) * ww (l + 1);  h✝ : 16380 < i
  --> ⊢ nv a t (↑i * ww (l + 1)) ((↑i + 5) * ww (l + 1)) ≤ tg a t r
  · exact nvl F h t p b c fun q=>by have:=z _ _ q;/-> q : ↑i * ww (l + 1) ≤ 0;  this : i = 0  ⊢ 0 < nm a (↑i * ww (l + 1)) ((↑i + 5) * ww (l + 1)) -/ omega
  --> i : ℕ;  b : ↑i * ww (l + 1) ≤ r;  c : r ≤ (↑i + 5) * ww (l + 1);  h✝ : ¬16380 < i
  --> ⊢ min (Lo (l + 1 - 1) a t (2 * i)) (Lo (l + 1 - 1) a t (2 * i + 5)) ≤ tg a t r
  rw [show ww (l+1)=2*ww l by unfold ww hh;ring] at b c
  --> b : ↑i * (2 * ww l) ≤ r;  c : r ≤ (↑i + 5) * (2 * ww l)
  rcases le_total r ((2*i+5)*ww l) with q|q
  --> q : r ≤ (2 * ↑i + 5) * ww l
  · exact min_le_of_left_le (ih _ (by push_cast;linarith) (by push_cast;/-> ⊢ r ≤ (2 * ↑i + 5) * ww l -/ linarith))
  --> q : (2 * ↑i + 5) * ww l ≤ r
  · exact min_le_of_right_le (ih _ (by push_cast;linarith) (by push_cast;/-> ⊢ r ≤ (2 * ↑i + 5 + 5) * ww l -/ linarith))
def Fv (a) (x:Space) := (sp a 2 ‖x-Y a‖/‖x-Y a‖) • (x-Y a)
def LL (x:Space) := ∑ a∈range 7,(gg a ‖x-Y a‖-∑ b∈range a,inner ℝ (Fv a x) (Fv b x))
lemma nu {v:Space} (h:0<‖v‖) (p:ℝ) : ‖(p/‖v‖) • v‖=|p| := by rw [norm_smul,norm_div,norm_norm,div_mul_cancel₀ _ h.ne'];/-> ⊢ ‖p‖ = |p| -/ rfl
lemma ve {v w:Space} (a:0<‖v‖) (b:0<‖w‖) {d p m e:ℝ} (h:‖v-w‖≤d) (k:|p-m|≤e) : ‖(p/‖v‖) • v-(m/‖w‖) • w‖≤e+|m| *min 2 (2*d/‖w‖) := by
 rw [show (p/‖v‖) • v-(m/‖w‖) • w=((p-m)/‖v‖) • v+m • ((1/‖v‖) • v-(1/‖w‖) • w) by module]
 --> ⊢ ‖((p - m) / ‖v‖) • v + m • ((1 / ‖v‖) • v - (1 / ‖w‖) • w)‖ ≤ e + |m| * min 2 (2 * d / ‖w‖)
 refine norm_add_le_of_le (by rwa [nu a]) ?_
 --> ⊢ ‖m • ((1 / ‖v‖) • v - (1 / ‖w‖) • w)‖ ≤ |m| * min 2 (2 * d / ‖w‖)
 rw [norm_smul];refine mul_le_mul_of_nonneg_left (le_min ((norm_sub_le _ _).trans (by rw [nu a,nu b];norm_num)) ?_) (abs_nonneg _)
 --> ⊢ ‖(1 / ‖v‖) • v - (1 / ‖w‖) • w‖ ≤ 2 * d / ‖w‖
 rw [show (1/‖v‖) • v-(1/‖w‖) • w=‖w‖⁻¹ • (((‖w‖-‖v‖)/‖v‖) • v+(v-w)) by match_scalars <;> field_simp <;> ring,norm_smul,norm_inv,norm_norm,inv_mul_eq_div,two_mul]
 --> ⊢ ‖((‖w‖ - ‖v‖) / ‖v‖) • v + (v - w)‖ / ‖w‖ ≤ (d + d) / ‖w‖
 gcongr;/-> ⊢ ‖((‖w‖ - ‖v‖) / ‖v‖) • v + (v - w)‖ ≤ d + d -/ exact norm_add_le_of_le (by rw [nu a,abs_sub_comm];exact (abs_norm_sub_norm_le _ _).trans h) h
lemma ie {u v a b:Space} {e f} (h:‖u-a‖≤e) (k:‖v-b‖≤f) : inner ℝ u v≤ inner ℝ a b+‖a‖*f+e*(‖b‖+f) := by
 rw [show inner ℝ u v=inner ℝ a b+inner ℝ a (v-b)+inner ℝ (u-a) v by simp [inner_sub_left,inner_sub_right]]
 --> ⊢ inner ℝ a b + inner ℝ a (v - b) + inner ℝ (u - a) v ≤ inner ℝ a b + ‖a‖ * f + e * (‖b‖ + f)
 have:=(norm_nonneg _).trans h
 --> this : 0 ≤ e
 refine add_le_add (add_le_add le_rfl ?_) ?_ <;> refine (real_inner_le_norm _ _).trans ?_ <;> gcongr
 --> ⊢ ‖v‖ ≤ ‖b‖ + f
 linarith [norm_sub_norm_le v b]
lemma cel (F:Facts) {v:Space} (n:∀ a,v≠Y a) {l x y z} (c:cell l x y z=0) (hx:|v 0-x|≤hh l) (hy:|v 1-y|≤hh l) (hz:|v 2-z|≤hh l) : par 1≤LL v := by
 unfold cell at c;extract_lets r i m e at c
 --> r : ℕ → ℝ;  i : ℕ → ℕ;  m e : ℕ → ℝ
 --> c : (if (∀ a < 7, 0 < r a ∧ (i a = 0 ∨ ↑(i a) * ww l ≤ r a - 2 * ww l) ∧ r a ≤ (↑(i a) + 3) * ww l) ∧ par 1 ≤ ∑ a ∈ range 7, (Lo l a 0 (i a) - ∑ b ∈ range a, (m a / r a * (m b / r b) * ∑ k ∈ range 3, df a k x y z * df b k x y z + |m a| * e b + e a * (|m b| + e b))) then 0 else 1) = 0
 obtain ⟨A,B⟩:=(Ne.ite_eq_left_iff zero_ne_one).1 c
 --> A : ∀ a < 7, 0 < r a ∧ (i a = 0 ∨ ↑(i a) * ww l ≤ r a - 2 * ww l) ∧ r a ≤ (↑(i a) + 3) * ww l
 --> B : par 1 ≤ ∑ a ∈ range 7, (Lo l a 0 (i a) - ∑ b ∈ range a, (m a / r a * (m b / r b) * ∑ k ∈ range 3, df a k x y z * df b k x y z + |m a| * e b + e a * (|m b| + e b)))
 let w:Space:=!₂[x,y,z]
 have R (a) : r a=‖w-Y a‖ := by simp [r,rad,df,EuclideanSpace.norm_eq,Fin.sum_univ_three,sum_range_succ,w,veck]
 have D (a) : ‖v-Y a-(w-Y a)‖≤2*ww l := by
  refine le_of_sq_le_sq ?_ (by linarith [wp l])
  --> ⊢ ‖v - Y a - (w - Y a)‖ ^ 2 ≤ (2 * ww l) ^ 2
  have q {t:ℝ} (h:|t|≤hh l) := sq_le_sq' (abs_le.1 h).1 (abs_le.1 h).2
  --> q : ∀ {t : ℝ}, |t| ≤ hh l → t ^ 2 ≤ hh l ^ 2
  simp [ns,Fin.sum_univ_three,w,ww];/-> ⊢ (v.ofLp 0 - x) ^ 2 + (v.ofLp 1 - y) ^ 2 + (v.ofLp 2 - z) ^ 2 ≤ (2 * (0.87 * hh l)) ^ 2 -/ nlinarith only [q hx,q hy,q hz,sq_nonneg (hh l)]
 have L (a) (h:a<7) (t) : Lo l a t (i a)≤tg a t ‖v-Y a‖ := by
  have d:=abs_le.1 ((abs_norm_sub_norm_le _ _).trans (D a))
  --> d : -(2 * ww l) ≤ ‖v - Y a‖ - ‖w - Y a‖ ∧ ‖v - Y a‖ - ‖w - Y a‖ ≤ 2 * ww l
  rw [←R] at d
  --> d : -(2 * ww l) ≤ ‖v - Y a‖ - r a ∧ ‖v - Y a‖ - r a ≤ 2 * ww l
  obtain ⟨_,p,q⟩:=A a h
  --> left✝ : 0 < r a;  p : i a = 0 ∨ ↑(i a) * ww l ≤ r a - 2 * ww l;  q : r a ≤ (↑(i a) + 3) * ww l
  refine lol F h t (np (n a)) l _ ?_ (by linarith)
  --> ⊢ ↑(i a) * ww l ≤ ‖v - Y a‖
  rcases p with p|p
  --> p : i a = 0
  · simp [p]
  --> p : ↑(i a) * ww l ≤ r a - 2 * ww l
  · linarith
 have P (a) (h:a<7) : 0<‖w-Y a‖ := R a ▸ (A a h).1
 have E (a) (h:a<7) : ‖Fv a v-(m a/‖w-Y a‖) • (w-Y a)‖≤e a := by
  simp only [e,R];refine ve (np (n a)) (P a h) (D a) ?_
  --> ⊢ |sp a 2 ‖v - Y a‖ - m a| ≤ (-Lo l a 1 (i a) - Lo l a 2 (i a)) / 2
  have p:=L a h 1;have q:=L a h 2
  --> p : Lo l a 1 (i a) ≤ tg a 1 ‖v - Y a‖;  q : Lo l a 2 (i a) ≤ tg a 2 ‖v - Y a‖
  norm_num [tg] at p q
  --> p : Lo l a 1 (i a) ≤ sp a 2 ‖v - Y a‖;  q : Lo l a 2 (i a) ≤ -sp a 2 ‖v - Y a‖
  simp only [m,abs_le];/-> ⊢ -((-Lo l a 1 (i a) - Lo l a 2 (i a)) / 2) ≤ sp a 2 ‖v - Y a‖ - (Lo l a 1 (i a) - Lo l a 2 (i a)) / 2 ∧ sp a 2 ‖v - Y a‖ - (Lo l a 1 (i a) - Lo l a 2 (i a)) / 2 ≤ … -/ constructor <;> linarith
 refine B.trans (sum_le_sum fun a h=>?_);rw [mem_range] at h
 --> a : ℕ;  h : a < 7
 --> ⊢ Lo l a 0 (i a) - ∑ b ∈ range a, (m a / r a * (m b / r b) * ∑ k ∈ range 3, df a k x y z * df b k x y z + |m a| * e b + e a * (|m b| + e b)) ≤ gg a ‖v - Y a‖ - ∑ b ∈ range a, inner ℝ (Fv a v) (Fv b v)
 refine sub_le_sub (L a h 0) (sum_le_sum fun b k=>?_)
 --> b : ℕ;  k : b ∈ range a  ⊢ inner ℝ (Fv a v) (Fv b v) ≤ … + e a * (|m b| + e b)
 have k:=(mem_range.1 k).trans h
 --> k : b < 7
 refine (ie (E a h) (E b k)).trans_eq ?_
 --> ⊢ inner ℝ ((m a / ‖w - Y a‖) • (w - Y a)) ((m b / ‖w - Y b‖) • (w - Y b)) + ‖(m a / ‖w - Y a‖) • (w - Y a)‖ * e b + e a * (‖(m b / ‖w - Y b‖) • (w - Y b)‖ + e b) = …
 rw [nu (P a h),nu (P b k),←R,←R,real_inner_smul_left,real_inner_smul_right]
 --> ⊢ m a / r a * (m b / r b * inner ℝ (w - Y a) (w - Y b)) + |m a| * e b + e a * (|m b| + e b) = …
 simp [PiLp.inner_apply,Fin.sum_univ_three,sum_range_succ,df,w,veck];/-> ⊢ m a / r a * (m b / r b * ((x - X b 0) * (x - X a 0) + (y - X b 1) * (y - X a 1) + (z - X b 2) * (z - X a 2))) = m a / r a * (m b / r b) * ((x - X a 0) * (x - X b 0) + (y - X a 1) * (y - X b 1) + (z - X a 2) * (z - X b 2)) -/ ring
lemma tre (F:Facts) {v:Space} (n:∀ a,v≠Y a) (l) : ∀ x y z,tree l x y z=0 → |v 0-x|≤hh l → |v 1-y|≤hh l → |v 2-z|≤hh l → par 1≤LL v := by
 induction l with
 --> ⊢ ∀ (x y z : ℝ), tree 0 x y z = 0 → |v.ofLp 0 - x| ≤ hh 0 → |v.ofLp 1 - y| ≤ hh 0 → |v.ofLp 2 - z| ≤ hh 0 → par 1 ≤ LL v
 | zero=>intro x y z h;rw [tree] at h;/-> x y z : ℝ;  h : (if 0 = 0 then 1 else if cell 0 x y z = 0 then 0 else ∑ i ∈ range 2, ∑ j ∈ range 2, ∑ k ∈ range 2, tree (0 - 1) (x + sg i * hh (0 - 1)) (y + sg j * hh (0 - 1)) (z + sg k * hh (0 - 1))) = 0 -/ simp at h
 | succ l ih=>
  --> ih : ∀ (x y z : ℝ), tree l x y z = 0 → |v.ofLp 0 - x| ≤ hh l → |v.ofLp 1 - y| ≤ hh l → |v.ofLp 2 - z| ≤ hh l → par 1 ≤ LL v
  --> ⊢ ∀ (x y z : ℝ), tree (l + 1) x y z = 0 → |v.ofLp 0 - x| ≤ hh (l + 1) → |v.ofLp 1 - y| ≤ hh (l + 1) → |v.ofLp 2 - z| ≤ hh (l + 1) → par 1 ≤ LL v
  intro x y z h a b c;rw [tree,if_neg (by omega)] at h;split_ifs at h with q
  --> x y z : ℝ;  a : |v.ofLp 0 - x| ≤ hh (l + 1);  b : |v.ofLp 1 - y| ≤ hh (l + 1)
  --> c : |v.ofLp 2 - z| ≤ hh (l + 1);  q : cell (l + 1) x y z = 0;  h : 0 = 0
  · exact cel F n q a b c
  --> x y z : ℝ;  a : |v.ofLp 0 - x| ≤ hh (l + 1);  b : |v.ofLp 1 - y| ≤ hh (l + 1)
  --> c : |v.ofLp 2 - z| ≤ hh (l + 1);  q : ¬cell (l + 1) x y z = 0
  --> h : ∑ i ∈ range 2, ∑ j ∈ range 2, ∑ k ∈ range 2, tree (l + 1 - 1) (x + sg i * hh (l + 1 - 1)) (y + sg j * hh (l + 1 - 1)) (z + sg k * hh (l + 1 - 1)) = 0
  have s {t x:ℝ} (h:|t-x|≤hh (l+1)) : ∃ i∈range 2,|t-(x+sg i*hh l)|≤hh l := by
   rw [show hh (l+1)=2*hh l by unfold hh;ring,abs_le] at h
   --> h : -(2 * hh l) ≤ t - x ∧ t - x ≤ 2 * hh l
   rcases le_total t x with k|k
   --> k : t ≤ x
   · refine ⟨0,by simp,abs_le.2 ⟨?_,?_⟩⟩ <;> norm_num [sg] <;> linarith
   --> k : x ≤ t
   · refine ⟨1,by simp,abs_le.2 ⟨?_,?_⟩⟩ <;> norm_num [sg] <;> linarith
  obtain ⟨i,I,a⟩:=s a;obtain ⟨j,J,b⟩:=s b;obtain ⟨k,K,c⟩:=s c
  --> i : ℕ;  I : i ∈ range 2;  a : |v.ofLp 0 - (x + sg i * hh l)| ≤ hh l;  j : ℕ;  J : j ∈ range 2
  --> b : |v.ofLp 1 - (y + sg j * hh l)| ≤ hh l;  k : ℕ;  K : k ∈ range 2
  --> c : |v.ofLp 2 - (z + sg k * hh l)| ≤ hh l
  simp only [sum_eq_zero_iff] at h
  --> h : ∀ i ∈ range 2, ∀ i_1 ∈ range 2, ∀ i_2 ∈ range 2, tree (l + 1 - 1) (x + sg i * hh (l + 1 - 1)) (y + sg i_1 * hh (l + 1 - 1)) (z + sg i_2 * hh (l + 1 - 1)) = 0
  exact ih _ _ _ (h i I j J k K) a b c
lemma loc (F:Facts) {v:Space} (n:∀ a,v≠Y a) : par 1≤LL v := by
 have ⟨_,_,_,hR,_,hp,_,_,_,T,_⟩:=F
 --> left✝⁶ : ∀ i < 54, 0 < bw i;  left✝⁵ : ∀ k < 8, ∀ i < 7, 0 < NN k i
 --> left✝⁴ : ∀ i < 56, 0 < qq i ∧ 0 < qw i;  hR : ∀ i < 10, R i < 27;  left✝³ : 0 < par 0
 --> hp : par 1 < -0.52;  left✝² : ∀ a < 7, 0 < nm a 0 (5 * ww 0);  left✝¹ : -85.36222 ≤ LB
 --> left✝ : UB < -42.14427
 --> T : ∀ i < 64, ∀ j < 64, ∀ k < 64, tree 13 (↑i - 31.5) (↑j - 31.5) (↑k - 31.5) = 0;  right✝ : True
 by_cases! h:∀ k,|v k|<32
 --> h : ∀ (k : Fin 3), |v.ofLp k| < 32
 · have s (k) : ∃ i:ℕ,i<64 ∧ |v k-(i-31.5)|≤hh 13 := by
    have h:=abs_lt.1 (h k)
    --> h : -32 < v.ofLp k ∧ v.ofLp k < 32
    have p:0≤v k+32 := by linarith
    refine ⟨⌊v k+32⌋₊,(Nat.floor_lt p).2 (by push_cast;linarith),abs_le.2 ⟨?_,?_⟩⟩ <;> unfold hh <;> linarith [Nat.floor_le p,Nat.lt_floor_add_one (v k+32)]
   choose i a b using s
   --> i : Fin 3 → ℕ;  a : ∀ (k : Fin 3), i k < 64;  b : ∀ (k : Fin 3), |v.ofLp k - (↑(i k) - 31.5)| ≤ hh 13
   exact tre F n 13 _ _ _ (T _ (a 0) _ (a 1) _ (a 2)) (b 0) (b 1) (b 2)
 --> h : ∃ k, 32 ≤ |v.ofLp k|
 obtain ⟨k,h⟩:=h
 --> k : Fin 3;  h : 32 ≤ |v.ofLp k|
 have r (a) : 27≤‖v-Y a‖ := by
  have p : |Y a k|≤5 := by rw [veck,X];/-> ⊢ |if ↑k = 0 then if a = 1 then 1.88 else if a = 6 then -1.88 else 0 else if ↑k = 1 then if a = 2 then 1.883 else if a = 3 then -1.883 else 0 else if a = 0 then 1.522 else if a = 2 ∨ a = 3 then 2.697 else if a = 4 then -2.073 else if a = 5 then -4.506 else -0.104| ≤ 5 -/ split_ifs <;> norm_num [abs_le]
  have q : |v k-Y a k|≤‖v-Y a‖ := PiLp.norm_apply_le (v-Y a) k
  linarith [abs_sub_abs_le_abs_sub (v k) (Y a k)]
 have z (a m) : sp a (m+1) ‖v-Y a‖=0 := sum_eq_zero fun i h=>by rw [max_eq_right (by linarith [r a,hR i (mem_range.1 h)])];/-> a m i : ℕ;  h : i ∈ range 10  ⊢ cc a i * 0 ^ (m + 1) = 0 -/ simp
 trans ∑ a∈range 7,-(Z a/27)
 --> ⊢ par 1 ≤ ∑ a ∈ range 7, -(Z a / 27)
 · norm_num [sum_range_succ,Z];/-> ⊢ par 1 ≤ -(14 / 27) -/ linarith
 --> ⊢ ∑ a ∈ range 7, -(Z a / 27) ≤ LL v
 refine sum_le_sum fun a h=>?_
 --> a : ℕ;  h : a ∈ range 7  ⊢ -(Z a / 27) ≤ gg a ‖v - Y a‖ - ∑ b ∈ range a, inner ℝ (Fv a v) (Fv b v)
 have : Z a/‖v-Y a‖≤Z a/27 := div_le_div_of_nonneg_left (by unfold Z;split_ifs <;> norm_num) (by norm_num) (r a)
 simp [gg,Fv,z,neg_div];/-> ⊢ Z a / ‖v - Y a‖ ≤ scr a ‖v - Y a‖ + Z a / 27 -/ linarith [(scm F (mem_range.1 h) (norm_nonneg (v-Y a)) le_rfl).1]
lemma pd {ι} [Fintype ι] (q s:ι → ℝ) (A:ι → Space) (h:∀ i,0< s i) : 0≤∑ i,∑ j,q i*q j*K (s i+s j) (A i) (A j) := by
 rw [←(HI.sum univ fun i _=>HI.sum univ fun j _=>(rep (add_pos (h i) (h j)) (A i) (A j)).mul (q i*q j)).2]
 --> ⊢ 0 ≤ ∫ (x : ℝ) in Set.Ioi 0, (fun x => ∑ i, ∑ i_1, q i * q i_1 * (π * G (s i + s i_1 + x) (A i_1) (A i))) x
 refine setIntegral_nonneg measurableSet_Ioi fun u (p:0<u)=>?_
 --> u : ℝ;  p : 0 < u  ⊢ 0 ≤ ∑ i, ∑ i_1, q i * q i_1 * (π * G (s i + s i_1 + u) (A i_1) (A i))
 have k (i) : 0< s i+u/2 := by linarith [h i]
 have : HI volume (fun x=>π*(∑ i,q i*G (s i+u/2) (A i) x)^2) (∑ i,∑ j,q i*q j*(π*G (s i+s j+u) (A j) (A i))) := by
  simp only [sq,sum_mul_sum];simp only [mul_sum]
  --> ⊢ HI volume (fun x => ∑ x_1, ∑ i, π * (q x_1 * G (s x_1 + u / 2) (A x_1) x * (q i * G (s i + u / 2) (A i) x))) …
  exact HI.sum _ fun i _=>HI.sum _ fun j _=>((cv (k i) (k j) (A i) (A j)).mul (q i*q j*π)).cg (fun x=>by ring) (by ring_nf)
 rw [←this.2];/-> ⊢ 0 ≤ ∫ (x : Space), (fun x => π * (∑ i, q i * G (s i + u / 2) (A i) x) ^ 2) x -/ exact integral_nonneg fun x=>by positivity
lemma ons (F:Facts) (x:Cf) (n:∀ i j,i≠j → x i≠x j) : (∑ i,∑ a∈range 7,scr a ‖x i-Y a‖)-QQ/2-7*KK (par 0+par 0) 0≤1/2*∑ i,∑ j,1/‖x i-x j‖ := by
 have p:=F.2.2.2.2.1
 --> p : 0 < par 0
 have h:=pd (ι:=Fin 14⊕Fin 56) (Sum.elim (fun _=> -1) (qq ·)) (Sum.elim (fun _=>par 0) (qw ·)) (Sum.elim x fun a=>Y (a.val/8)) (by rintro (i|i);/-> i : Fin 14  ⊢ 0 < Sum.elim (fun x => par 0) (fun x => qw ↑x) (Sum.inl i) -/ exacts [p,(F.2.2.1 i i.2).2])
 --> h : 0 ≤ ∑ i, ∑ j, Sum.elim (fun x => -1) (fun x => qq ↑x) i * Sum.elim (fun x => -1) (fun x => qq ↑x) j * K (Sum.elim (fun x => par 0) (fun x => qw ↑x) i + Sum.elim (fun x => par 0) (fun x => qw ↑x) j) (Sum.elim x (fun a => Y (↑a / 8)) i) (Sum.elim x (fun a => Y (↑a / 8)) j)
 have a (v) : ∑ a∈range 7,scr a ‖v-Y a‖=∑ a:Fin 56,qq a*K (par 0+qw a) v (Y (a.val/8)) := by
  rw [←Finset.sum_range fun a=>qq a*K (par 0+qw a) v (Y (a/8)),flat 7 8]
  --> ⊢ ∑ a ∈ range 7, scr a ‖v - Y a‖ = ∑ a ∈ range 7, ∑ b ∈ range 8, qq (8 * a + b) * K (par 0 + qw (8 * a + b)) v (Y ((8 * a + b) / 8))
  exact sum_congr rfl fun a _=>sum_congr rfl fun b h=>by rw [mem_range] at h;/-> a : ℕ;  x✝ : a ∈ range 7;  b : ℕ;  h : b < 8  ⊢ qq (8 * a + b) * KK (par 0 + qw (8 * a + b)) (‖v - Y a‖ ^ 2) = … -/ rw [show (8*a+b)/8=a by omega,K]
 have b : QQ=∑ a:Fin 56,∑ b:Fin 56,qq a*qq b*K (qw a+qw b) (Y (a.val/8)) (Y (b.val/8)) := by simp only [QQ,vd];/-> ⊢ ∑ x ∈ range 56, ∑ x_1 ∈ range 56, qq x * qq x_1 * KK (qw x + qw x_1) (‖vec (X (x / 8)) - vec (X (x_1 / 8))‖ ^ 2) = … -/ simp only [Finset.sum_range,K]
 have c : ∑ i,∑ j,K (par 0+par 0) (x i) (x j)≤∑ i,∑ j,(1/‖x i-x j‖+if i=j then KK (par 0+par 0) 0 else 0) := sum_le_sum fun i _=>sum_le_sum fun j _=>by
  --> i : Fin 14;  x✝¹ : i ∈ univ;  j : Fin 14;  x✝ : j ∈ univ
  --> ⊢ K (par 0 + par 0) (x i) (x j) ≤ 1 / ‖x i - x j‖ + if i = j then KK (par 0 + par 0) 0 else 0
  split_ifs with e
  --> e : i = j  ⊢ K (par 0 + par 0) (x i) (x j) ≤ 1 / ‖x i - x j‖ + KK (par 0 + par 0) 0
  · simp [e,K]
  --> e : ¬i = j  ⊢ K (par 0 + par 0) (x i) (x j) ≤ 1 / ‖x i - x j‖ + 0
  · simpa using Kle (add_pos p p) (n i j e)
 simp only [sum_add_distrib,sum_ite_eq,mem_univ,if_true,sum_const,card_univ,Fintype.card_fin,nsmul_eq_mul,Nat.cast_ofNat] at c
 --> c : ∑ i, ∑ j, K (par 0 + par 0) (x i) (x j) ≤ ∑ x_1, ∑ x_2, 1 / ‖x x_1 - x x_2‖ + 14 * KK (par 0 + par 0) 0
 simp only [Fintype.sum_sum_type,Sum.elim_inl,Sum.elim_inr,sum_add_distrib,neg_mul,mul_neg,one_mul,mul_one,neg_neg,sum_neg_distrib,add_comm (qw _) (par 0),Ks _ (Y _) (x _)] at h
 --> h : 0 ≤ -(-∑ x_1, ∑ x_2, K (par 0 + par 0) (x x_1) (x x_2) + ∑ x_1, ∑ x_2, qq ↑x_1 * K (par 0 + qw ↑x_1) (x x_2) (Y (↑x_1 / 8))) + (-∑ x_1, ∑ x_2, qq ↑x_2 * K (par 0 + qw ↑x_2) (x x_1) (Y (↑x_2 / 8)) + ∑ a₂, ∑ a₂_1, qq ↑a₂ * qq ↑a₂_1 * K (qw ↑a₂ + qw ↑a₂_1) (Y (↑a₂ / 8)) (Y (↑a₂_1 / 8)))
 rw [sum_comm (s:=(univ:Finset (Fin 56))) (t:=(univ:Finset (Fin 14)))] at h
 --> h : 0 ≤ -(… + ∑ y, ∑ x_1, qq ↑x_1 * K (par 0 + qw ↑x_1) (x y) (Y (↑x_1 / 8))) + …
 simp only [a];/-> ⊢ ∑ x_1, ∑ a, qq ↑a * K (par 0 + qw ↑a) (x x_1) (Y (↑a / 8)) - QQ / 2 - 7 * KK (par 0 + par 0) 0 ≤ 1 / 2 * ∑ i, ∑ j, 1 / ‖x i - x j‖ -/ linarith
@[fun_prop] lemma spc (a n) : Continuous (sp a n) := by unfold sp;/-> ⊢ Continuous fun r => ∑ k ∈ range 10, cc a k * max (R k - r) 0 ^ n -/ fun_prop
lemma spd (a r) : HasDerivAt (sp a 2) (-2*sp a 1 r) r := by
 have d (x:ℝ) : HasDerivAt (fun x:ℝ=>max x 0^2) (2*max x 0) x := by
  refine hasDerivAt_of_hasDerivAt_of_ne' (x:=0) (g:=fun x=>2*max x 0) (fun y h=>?_) (by fun_prop) (by fun_prop) x
  --> y : ℝ;  h : y ≠ 0  ⊢ HasDerivAt (fun x => max x 0 ^ 2) (2 * max y 0) y
  rcases h.lt_or_gt with h|h
  --> h : y < 0
  · exact ((hasDerivAt_const y (0:ℝ)).congr_deriv (by simp [h.le])).congr_of_eventuallyEq ((gt_mem_nhds h).mono fun z h=>by simp [h.le])
  --> h : 0 < y
  · exact ((hasDerivAt_pow 2 y).congr_deriv (by simp [h.le])).congr_of_eventuallyEq ((lt_mem_nhds h).mono fun z h=>by simp [h.le])
 unfold sp;rw [mul_sum]
 --> ⊢ HasDerivAt (fun r => ∑ k ∈ range 10, cc a k * max (R k - r) 0 ^ 2) (∑ i ∈ range 10, -2 * (cc a i * max (R i - r) 0 ^ 1)) r
 exact .fun_sum fun k _=>(((d _).comp r ((hasDerivAt_id' r).const_sub (R k))).const_mul (cc a k)).congr_deriv (by ring)
lemma spb (a n) : ∃ M,∀ r,0≤r → |sp a n r|≤M := ⟨∑ k∈range 10,|cc a k| *max (R k-0) 0^n,fun r h=>(abs_sum_le_sum_abs _ _).trans (sum_le_sum fun k _=>by rw [abs_mul,abs_of_nonneg (a:=_^n) (by positivity)];/-> ⊢ |cc a k| * max (R k - r) 0 ^ n ≤ |cc a k| * max (R k - 0) 0 ^ n -/ gcongr)⟩
lemma aen (i A) : ∀ᵐ x:Cf,x i≠A := Measure.ae_eval_ne (fun _:Fin 14=>(volume:Measure Space)) i A
lemma aee (i j) : ∀ᵐ x:Cf,i≠j → x i≠x j := by
 refine eventually_imp_distrib_left.2 fun n=>?_
 have := Measure.addHaar_submodule (volume:Measure Cf) (LinearMap.eqLocus (LinearMap.proj i:Cf →ₗ[ℝ] Space) (LinearMap.proj j)) (fun h=>by
  have:=Submodule.eq_top_iff'.1 h (dir i 0)
  simp [n.symm] at this)
 exact measure_eq_zero_iff_ae_notMem.1 this
def J (a) (s d u v:ℝ) := 1/s*((sp a 2 s*(1-(d/s)^2)-2*sp a 1 s*(d/s)*d)*u+sp a 2 s*d*v)
lemma ibp {u:Cf → ℝ} (c:ContDiff ℝ (⊤:ℕ∞) u) (s:HasCompactSupport u) (a i k) : HI volume (fun x=>J a ‖x i-Y a‖ (x i k-Y a k) (u x) (fderiv ℝ u x (dir i k))) 0 := by
 let v (x):=fderiv ℝ u x (dir i k)
 have cu:=c.continuous
 --> cu : Continuous u
 have cv : Continuous v := (c.continuous_fderiv (by simp)).clm_apply continuous_const
 have sv : HasCompactSupport v := s.fderiv_apply ℝ _
 let d (x:Cf):=x i k-Y a k
 let r (e:ℝ) (x:Cf):=√(‖x i-Y a‖^2+e^2)
 let f (e x):=J a (r e x) (d x) (u x) (v x)
 have r0 (x) : r 0 x=‖x i-Y a‖ := by simp [r]
 suffices HI volume (f 0) 0 by simpa only [f,r0] using this
 obtain ⟨M,m⟩:=spb a 2;obtain ⟨N,n⟩:=spb a 1
 --> M : ℝ;  m : ∀ (r : ℝ), 0 ≤ r → |sp a 2 r| ≤ M;  N : ℝ;  n : ∀ (r : ℝ), 0 ≤ r → |sp a 1 r| ≤ N
 have I:=lin i (Y a) (fun x=>(M*1+2*N*1*|d x|)*|u x|+M*|d x| *|v x|) (by fun_prop) (s.abs.mul_left.add sv.abs.mul_left)
 --> I : Integrable (fun x => (fun x => 1 / ‖x i - Y a‖) x * ((M * 1 + 2 * N * 1 * |d x|) * |u x| + M * |d x| * |v x|)) volume
 have me (e) : AEStronglyMeasurable (f e) volume := Measurable.aestronglyMeasurable (by simp only [f,J];/-> e : ℝ  ⊢ Measurable fun x => 1 / r e x * ((sp a 2 (r e x) * (1 - (d x / r e x) ^ 2) - 2 * sp a 1 (r e x) * (d x / r e x) * d x) * u x + sp a 2 (r e x) * d x * v x) -/ fun_prop)
 have B (e) : ∀ᵐ x:Cf,‖f e x‖≤1/‖x i-Y a‖*((M*1+2*N*1*|d x|)*|u x|+M*|d x| *|v x|) := by
  filter_upwards [aen i (Y a)] with x h
  --> x : Cf;  h : x i ≠ Y a
  have p:=np h
  --> p : 0 < ‖x i - Y a‖
  have l : ‖x i-Y a‖≤r e x := le_sqrt_of_sq_le (by nlinarith)
  have q:=p.trans_le l
  --> q : 0 < r e x
  have m:=m _ q.le;have n:=n _ q.le
  --> m : |sp a 2 (r e x)| ≤ M;  n : |sp a 1 (r e x)| ≤ N
  have:=(abs_nonneg _).trans m;have:=(abs_nonneg _).trans n
  --> this✝ : 0 ≤ M;  this : 0 ≤ N
  have b : |d x/r e x|≤1 := by rw [abs_div,abs_of_pos q,div_le_one q];/-> ⊢ |d x| ≤ r e x -/ exact (PiLp.norm_apply_le (x i-Y a) k).trans l
  have b2 : |1-(d x/r e x)^2|≤1 := by rw [abs_le] at b ⊢;/-> b : -1 ≤ d x / r e x ∧ d x / r e x ≤ 1  ⊢ -1 ≤ 1 - (d x / r e x) ^ 2 ∧ 1 - (d x / r e x) ^ 2 ≤ 1 -/ constructor <;> nlinarith only [b.1,b.2]
  simp only [f,J,norm_eq_abs];rw [abs_mul,abs_of_pos (one_div_pos.2 q)];gcongr
  --> ⊢ |(sp a 2 (r e x) * (1 - (d x / r e x) ^ 2) - 2 * sp a 1 (r e x) * (d x / r e x) * d x) * u x + sp a 2 (r e x) * d x * v x| ≤ (M * 1 + 2 * N * 1 * |d x|) * |u x| + M * |d x| * |v x|
  refine (abs_add_le _ _).trans ?_;simp only [abs_mul];gcongr
  --> ⊢ |… - …| ≤ M * 1 + 2 * N * 1 * |d x|
  refine (abs_sub _ _).trans ?_;simp only [abs_mul,abs_two];/-> ⊢ |sp a 2 (r e x)| * |1 - (d x / r e x) ^ 2| + 2 * |sp a 1 (r e x)| * |d x / r e x| * |d x| ≤ M * 1 + 2 * N * 1 * |d x| -/ gcongr
 have C : ContinuousAt (fun e=>∫ x,f e x) 0 := continuousAt_of_dominated (.of_forall me) (.of_forall B) I ((aen i (Y a)).mono fun x h=>by
  --> x : Cf;  h : x i ≠ Y a  ⊢ ContinuousAt (fun x_1 => f x_1 x) 0
  have : r 0 x≠0 := by rw [r0];/-> ⊢ ‖x i - Y a‖ ≠ 0 -/ exact (np h).ne'
  simp only [f,J];/-> ⊢ ContinuousAt (fun x_1 => 1 / r x_1 x * ((sp a 2 (r x_1 x) * (1 - (d x / r x_1 x) ^ 2) - 2 * sp a 1 (r x_1 x) * (d x / r x_1 x) * d x) * u x + sp a 2 (r x_1 x) * d x * v x)) 0 -/ fun_prop (disch:=exact this))
 refine ⟨I.mono' (me 0) (B 0),tendsto_nhds_unique (C.tendsto.mono_left (nhdsWithin_le_nhds (s:=Set.Ioi 0))) (tendsto_const_nhds.congr' ?_)⟩
 --> ⊢ (fun x => 0) =ᶠ[𝓝[>] 0] fun e => ∫ (x : Cf), f e x
 filter_upwards [self_mem_nhdsWithin] with e (h:0<e)
 --> e : ℝ;  h : 0 < e  ⊢ 0 = ∫ (x : Cf), f e x
 have p (x) : r e x≠0 := by simp only [r];/-> ⊢ √(‖x i - Y a‖ ^ 2 + e ^ 2) ≠ 0 -/ positivity
 let g (x):=sp a 2 (r e x)/r e x*d x
 let g' (x):=J a (r e x) (d x) 1 0
 have cg : Continuous g := by simp only [g];/-> ⊢ Continuous fun x => sp a 2 (r e x) / r e x * d x -/ fun_prop (disch:=exact p)
 have cg' : Continuous g' := by simp only [g',J];/-> ⊢ Continuous fun x => 1 / r e x * ((sp a 2 (r e x) * (1 - (d x / r e x) ^ 2) - 2 * sp a 1 (r e x) * (d x / r e x) * d x) * 1 + sp a 2 (r e x) * d x * 0) -/ fun_prop (disch:=exact p)
 have i1 : Integrable fun x=>g' x*u x := (cg'.mul cu).integrable_of_hasCompactSupport s.mul_left
 have i2 : Integrable fun x=>g x*v x := (cg.mul cv).integrable_of_hasCompactSupport sv.mul_left
 have E : ∫ x,g x*v x= -∫ x,g' x*u x := by
  refine integral_bilinear_hasLineDerivAt_right_eq_neg_left_of_integrable (B:=ContinuousLinearMap.mul ℝ ℝ) (v:=dir i k) i1 i2 ((cg.mul cu).integrable_of_hasCompactSupport s.mul_left) (fun x _=>?_) fun x _=>(c.differentiable (by simp) x).hasFDerivAt.hasLineDerivAt _
  --> x : Cf;  x✝ : x ∈ tsupport u  ⊢ HasLineDerivAt ℝ g (g' x) x (dir i k)
  have q (t:ℝ) : ‖(x+t • dir i k) i-Y a‖^2=‖x i-Y a‖^2+t*(t+2*d x) := by
   simp only [d];clear * -;/-> ⊢ ‖(x + t • dir i k) i - Y a‖ ^ 2 = ‖x i - Y a‖ ^ 2 + t * (t + 2 * ((x i).ofLp k - (Y a).ofLp k)) -/ fin_cases k <;> simp [ns,Fin.sum_univ_three] <;> ring
  have T:=hasDerivAt_id' (0:ℝ)
  --> T : HasDerivAt (fun x => x) 1 0
  have R : HasDerivAt (fun t:ℝ=>r e (x+t • dir i k)) (d x/r e x) 0 := by
   simp only [r,q]
   --> ⊢ HasDerivAt (fun t => √(‖x i - Y a‖ ^ 2 + t * (t + 2 * d x) + e ^ 2)) (d x / √(‖x i - Y a‖ ^ 2 + e ^ 2)) 0
   exact ((((T.fun_mul (T.add_const _)).const_add _).add_const _).sqrt (by simp only [zero_mul];positivity)).congr_deriv (by simp only [zero_mul,add_zero];/-> ⊢ 1 * (0 + 2 * d x) / (2 * √(‖x i - Y a‖ ^ 2 + e ^ 2)) = d x / √(‖x i - Y a‖ ^ 2 + e ^ 2) -/ ring)
  have D : HasDerivAt (fun t:ℝ=>d (x+t • dir i k)) 1 0 := by simpa [d] using T.const_add (x i k)
  refine ((((spd a _).comp 0 R).div R (p _)).mul D).congr_deriv ?_
  --> ⊢ (-2 * sp a 1 (r e (x + 0 • dir i k)) * (d x / r e x) * r e (x + 0 • dir i k) - (sp a 2 ∘ fun t => r e (x + t • dir i k)) 0 * (d x / r e x)) / r e (x + 0 • dir i k) ^ 2 * d (x + 0 • dir i k) + ((sp a 2 ∘ fun t => r e (x + t • dir i k)) / fun t => r e (x + t • dir i k)) 0 * 1 = g' x
  have:=p x
  --> this : r e x ≠ 0
  simp [g',J];field_simp;/-> ⊢ d x ^ 2 * (-(2 * sp a 1 (r e x) * r e x) - sp a 2 (r e x)) + r e x ^ 2 * sp a 2 (r e x) = sp a 2 (r e x) * (r e x ^ 2 - d x ^ 2) - 2 * sp a 1 (r e x) * d x ^ 2 * r e x -/ ring
 rw [show f e=fun x=>g' x*u x+g x*v x by ext x;simp only [f,g,g',J];ring,integral_add i1 i2,E];/-> ⊢ 0 = (∫ (a : Cf), g' a * u a) + -∫ (x : Cf), g' x * u x -/ ring
lemma sqr (F:Facts) {v:Space} (n:∀ a,v≠Y a) (f:ℝ) (d:Fin 3 → ℝ) : (par 1+(∑ a∈range 7,Z a*(1/‖v-Y a‖))-∑ a∈range 7,scr a ‖v-Y a‖)*f^2≤(∑ k,d k^2/2)+1/2*∑ a∈range 7,∑ k,J a ‖v-Y a‖ (v k-Y a k) (f^2) (2*f*d k) := by
 let D:Space:=WithLp.toLp 2 d
 have A (a) : ∑ k,J a ‖v-Y a‖ (v k-Y a k) (f^2) (2*f*d k)=2*f^2*(gg a ‖v-Y a‖+Z a*(1/‖v-Y a‖)-scr a ‖v-Y a‖+1/2*inner ℝ (Fv a v) (Fv a v))+2*f*inner ℝ D (Fv a v) := by
  have p:=np (n a)
  --> p : 0 < ‖v - Y a‖
  have e:=ns (v-Y a)
  --> e : ‖v - Y a‖ ^ 2 = ∑ k, (v - Y a).ofLp k ^ 2
  rw [real_inner_self_eq_norm_sq,Fv,nu p,sq_abs,real_inner_smul_right]
  --> ⊢ … = 2 * f ^ 2 * (… + 1 / 2 * sp a 2 ‖v - Y a‖ ^ 2) + 2 * f * (sp a 2 ‖v - Y a‖ / ‖v - Y a‖ * inner ℝ D (v - Y a))
  generalize ‖v-Y a‖=r at *
  --> r : ℝ;  p : 0 < r;  e : r ^ 2 = ∑ k, (v - Y a).ofLp k ^ 2
  --> ⊢ ∑ k, J a r (v.ofLp k - (Y a).ofLp k) (f ^ 2) (2 * f * d k) = 2 * f ^ 2 * (gg a r + Z a * (1 / r) - scr a r + 1 / 2 * sp a 2 r ^ 2) + 2 * f * (sp a 2 r / r * inner ℝ D (v - Y a))
  simp [Fin.sum_univ_three,J,gg,PiLp.inner_apply,D] at e ⊢
  --> e : r ^ 2 = (v.ofLp 0 - (Y a).ofLp 0) ^ 2 + (v.ofLp 1 - (Y a).ofLp 1) ^ 2 + (v.ofLp 2 - (Y a).ofLp 2) ^ 2
  --> ⊢ (long)
  field_simp;grind
 have B:=real_inner_self_nonneg (x:=D+f • ∑ a∈range 7,Fv a v)
 --> B : 0 ≤ inner ℝ (D + f • ∑ a ∈ range 7, Fv a v) (D + f • ∑ a ∈ range 7, Fv a v)
 rw [real_inner_add_add_self] at B
 --> B : 0 ≤ inner ℝ D D + 2 * inner ℝ D (f • ∑ a ∈ range 7, Fv a v) + inner ℝ (f • ∑ a ∈ range 7, Fv a v) (f • ∑ a ∈ range 7, Fv a v)
 simp only [real_inner_smul_left,real_inner_smul_right,sum_inner] at B
 --> B : 0 ≤ inner ℝ D D + 2 * (f * inner ℝ D (∑ a ∈ range 7, Fv a v)) + f * (f * ∑ i ∈ range 7, inner ℝ (Fv i v) (∑ a ∈ range 7, Fv a v))
 simp only [inner_sum,←mul_sum] at B
 --> B : 0 ≤ inner ℝ D D + 2 * (f * ∑ i ∈ range 7, inner ℝ D (Fv i v)) + f * (f * ∑ x ∈ range 7, ∑ i ∈ range 7, inner ℝ (Fv x v) (Fv i v))
 rw [tri 7 _ fun a b=>real_inner_comm _ _,real_inner_self_eq_norm_sq,ns] at B
 --> B : 0 ≤ ∑ k, D.ofLp k ^ 2 + … + f * (f * ∑ a ∈ range 7, (inner ℝ (Fv a v) (Fv a v) + 2 * ∑ b ∈ range a, inner ℝ (Fv a v) (Fv b v)))
 have L:=mul_le_mul_of_nonneg_right (loc F n) (sq_nonneg f)
 --> L : par 1 * f ^ 2 ≤ LL v * f ^ 2
 simp only [A,LL,sum_add_distrib,sum_sub_distrib,←mul_sum,←sum_div] at B L ⊢
 --> B : 0 ≤ ∑ x, D.ofLp x ^ 2 + … + f * (f * (∑ x ∈ range 7, inner ℝ (Fv x v) (Fv x v) + 2 * ∑ i ∈ range 7, ∑ b ∈ range i, inner ℝ (Fv i v) (Fv b v)))
 --> L : par 1 * f ^ 2 ≤ (∑ x ∈ range 7, gg x ‖v - Y x‖ - ∑ x ∈ range 7, ∑ b ∈ range x, inner ℝ (Fv x v) (Fv b v)) * f ^ 2
 --> ⊢ … ≤ (∑ i, d i ^ 2) / 2 + 1 / 2 * (2 * f ^ 2 * (∑ x ∈ range 7, gg x ‖v - Y x‖ + ∑ a ∈ range 7, Z a * (1 / ‖v - Y a‖) - ∑ a ∈ range 7, scr a ‖v - Y a‖ + 1 / 2 * ∑ i ∈ range 7, inner ℝ (Fv i v) (Fv i v)) + 2 * f * ∑ i ∈ range 7, inner ℝ D (Fv i v))
 have : ∑ k,D k^2=∑ k,d k^2 := rfl
 linarith
lemma lower (F:Facts) {f} (h:Mo.IsState f) : LB≤Mo.energy f := by
 obtain ⟨c,s,_,n⟩:=h
 --> c : ContDiff ℝ (↑⊤) f;  s : HasCompactSupport f;  left✝ : Mo.Allowed f
 --> n : ∫ (x : Fin 14 → Space), f x ^ 2 = 1
 have N:=HI.of n one_pos
 --> N : HI volume (fun x => f x ^ 2) 1
 have c2:=c.pow 2
 --> c2 : ContDiff ℝ ↑⊤ fun x => f x ^ 2
 have V:=(potI (fun i j=>⟨lie i j _ c2.continuous (cs2 s),rfl⟩) (fun i a=>⟨lin i (Y a) _ c2.continuous (cs2 s),rfl⟩) N).1
 --> V : Integrable (fun x => Mo.potential x * f x ^ 2) volume
 have T : Integrable fun x=>kinetic Mo.mass f x := by
  simp only [kin]
  --> ⊢ Integrable (fun x => ∑ i, ∑ k, (fderiv ℝ f x) (dir i k) ^ 2 / 2) volume
  exact integrable_finset_sum _ fun i _=>integrable_finset_sum _ fun k _=>((((c.continuous_fderiv (by simp)).clm_apply continuous_const).pow 2).integrable_of_hasCompactSupport (cs2 (s.fderiv_apply ℝ _))).div_const _
 have I:=(N.mul LB).sub ((HI.sum univ fun i _=>HI.sum (range 7) fun a _=>HI.sum univ fun k _=>ibp c2 (cs2 s) a i k).mul (1/2))
 --> I : HI volume (fun x => LB * f x ^ 2 - 1 / 2 * ∑ i, ∑ i_1 ∈ range 7, ∑ i_2, J i_1 ‖x i - Y i_1‖ ((x i).ofLp i_2 - (Y i_1).ofLp i_2) (f x ^ 2) ((fderiv ℝ (fun x => f x ^ 2) x) (dir i i_2))) (LB * 1 - 1 / 2 * ∑ i, ∑ i ∈ range 7, ∑ i, 0)
 refine le_trans (by rw [I.2];simp) (integral_mono_ae I.1 (T.add V) ?_)
 --> ⊢ (fun x => LB * f x ^ 2 - 1 / 2 * ∑ i, ∑ i_1 ∈ range 7, ∑ i_2, J i_1 ‖x i - Y i_1‖ ((x i).ofLp i_2 - (Y i_1).ofLp i_2) (f x ^ 2) ((fderiv ℝ (fun x => f x ^ 2) x) (dir i i_2))) ≤ᵐ[volume] fun x => kinetic Mo.mass f x + Mo.potential x * f x ^ 2
 filter_upwards [ae_all_iff.2 fun i=>ae_all_iff.2 fun a=>aen i (Y a),ae_all_iff.2 fun i=>ae_all_iff.2 (aee i)] with x a b
 --> x : Fin 14 → Space;  a : ∀ (i : Fin 14) (i_1 : ℕ), x i ≠ Y i_1
 --> b : ∀ (i i_1 : Fin 14), i ≠ i_1 → x i ≠ x i_1
 --> ⊢ LB * f x ^ 2 - 1 / 2 * ∑ i, ∑ i_1 ∈ range 7, ∑ i_2, J i_1 ‖x i - Y i_1‖ ((x i).ofLp i_2 - (Y i_1).ofLp i_2) (f x ^ 2) ((fderiv ℝ (fun x => f x ^ 2) x) (dir i i_2)) ≤ kinetic Mo.mass f x + Mo.potential x * f x ^ 2
 have D (v) : fderiv ℝ (fun x=>f x^2) x v=2*f x*fderiv ℝ f x v := by rw [((c.differentiable (by simp) x).hasFDerivAt.pow 2).fderiv];/-> ⊢ ((2 • f x ^ (2 - 1)) • fderiv ℝ f x) v = 2 * f x * (fderiv ℝ f x) v -/ simp
 have A:=sum_le_sum (s:=univ) fun i _=>sqr F (a i) (f x) fun k=>fderiv ℝ f x (dir i k)
 --> A : ∑ i, (par 1 + ∑ a ∈ range 7, Z a * (1 / ‖x i - Y a‖) - ∑ a ∈ range 7, scr a ‖x i - Y a‖) * f x ^ 2 ≤ ∑ i, (∑ k, (fderiv ℝ f x) (dir i k) ^ 2 / 2 + 1 / 2 * ∑ a ∈ range 7, ∑ k, J a ‖x i - Y a‖ ((x i).ofLp k - (Y a).ofLp k) (f x ^ 2) (2 * f x * (fderiv ℝ f x) (dir i k)))
 have B:=mul_le_mul_of_nonneg_right (ons F x b) (sq_nonneg (f x))
 --> B : (∑ i, ∑ a ∈ range 7, scr a ‖x i - Y a‖ - QQ / 2 - 7 * KK (par 0 + par 0) 0) * f x ^ 2 ≤ (1 / 2 * ∑ i, ∑ j, 1 / ‖x i - x j‖) * f x ^ 2
 simp only [←sum_mul,sum_add_distrib,sum_sub_distrib,←mul_sum,sum_const,card_univ,Fintype.card_fin,nsmul_eq_mul,Nat.cast_ofNat] at A
 --> A : (14 * par 1 + ∑ x_1, ∑ a ∈ range 7, Z a * (1 / ‖x x_1 - Y a‖) - ∑ x_1, ∑ a ∈ range 7, scr a ‖x x_1 - Y a‖) * f x ^ 2 ≤ ∑ x_1, ∑ k, (fderiv ℝ f x) (dir x_1 k) ^ 2 / 2 + 1 / 2 * ∑ i, ∑ x_1 ∈ range 7, ∑ x_2, J x_1 ‖x i - Y x_1‖ ((x i).ofLp x_2 - (Y x_1).ofLp x_2) (f x ^ 2) (2 * f x * (fderiv ℝ f x) (dir i x_2))
 simp only [Pi.add_apply,kin,pot,D,LB];/-> ⊢ (14 * par 1 - QQ / 2 - 7 * KK (par 0 + par 0) 0 + NR) * f x ^ 2 - 1 / 2 * ∑ x_1, ∑ x_2 ∈ range 7, ∑ x_3, J x_2 ‖x x_1 - Y x_2‖ ((x x_1).ofLp x_3 - (Y x_2).ofLp x_3) (f x ^ 2) (2 * f x * (fderiv ℝ f x) (dir x_1 x_3)) ≤ ∑ i, ∑ k, (fderiv ℝ f x) (dir i k) ^ 2 / 2 + (1 / 2 * ∑ i, ∑ j, 1 / ‖x i - x j‖ - ∑ i, ∑ a ∈ range 7, Z a * (1 / ‖x i - Y a‖) + NR) * f x ^ 2 -/ linarith
lemma both (F:Facts) : LB≤quantity ∧ quantity≤UB := by
 have l : ∀ e∈Mo.energy '' {f|Mo.IsState f},LB≤e := by rintro _ ⟨f,h,rfl⟩;/-> f : (Fin 14 → Space) → ℝ;  h : f ∈ {f | Mo.IsState f}  ⊢ LB ≤ Mo.energy f -/ exact lower F h
 refine ⟨le_csInf ?_ l,upper F fun f h=>csInf_le ⟨LB,l⟩ ⟨f,h,rfl⟩⟩
 --> ⊢ ((molecule 14 7 nuclei).energy '' {ψ | (molecule 14 7 nuclei).IsState ψ}).Nonempty
 by_contra n
 --> n : ¬((molecule 14 7 nuclei).energy '' {ψ | (molecule 14 7 nuclei).IsState ψ}).Nonempty  ⊢ False
 linarith [upper F (b:=UB+1) fun f h=>(n ⟨_,f,h,rfl⟩).elim]
theorem main : Facts → Claim (-85.36222) ∧ ¬Claim (-42.14427) := by
 intro F
 --> F : Facts
 have ⟨a,b⟩:=both F
 --> a : LB ≤ quantity;  b : quantity ≤ UB
 have ⟨_,_,_,_,_,_,_,l,u,_⟩:=F
 --> left✝⁶ : ∀ i < 54, 0 < bw i;  left✝⁵ : ∀ k < 8, ∀ i < 7, 0 < NN k i
 --> left✝⁴ : ∀ i < 56, 0 < qq i ∧ 0 < qw i;  left✝³ : ∀ i < 10, R i < 27;  left✝² : 0 < par 0
 --> left✝¹ : par 1 < -0.52;  left✝ : ∀ a < 7, 0 < nm a 0 (5 * ww 0);  l : -85.36222 ≤ LB
 --> u : UB < -42.14427
 --> right✝ : (∀ i < 64, ∀ j < 64, ∀ k < 64, tree 13 (↑i - 31.5) (↑j - 31.5) (↑k - 31.5) = 0) ∧ True
 exact ⟨l.trans a,not_le.2 (b.trans_lt u)⟩
```
